# Energy of the cluster C₂H₂Li₂ with every distance scaled by about 0.85: bounds proved in Lean

## Problem

I want rigorous lower and upper bounds on the ground-state energy of the cluster C₂H₂Li₂ with every distance scaled by about 0.85, in hartree. It has 20 electrons, whose total spin is free. The Hamiltonian is the nonrelativistic Coulomb one, with fixed point nuclei, and the energy includes their repulsion. The Lean file below gives their positions in bohr.

## Result

The exact value is between -123.1534 and -91.4261. The bounds differ by 26% of the size of the lower one.

## The claim in Lean 4

```lean
import Mathlib

open MeasureTheory

abbrev Space := EuclideanSpace ℝ (Fin 3)

/-- `N` quantum particles: their masses, their potential energy, and a condition on their wave function. -/
structure Particles (N : ℕ) where
  mass : Fin N → ℝ
  potential : (Fin N → Space) → ℝ
  Allowed : ((Fin N → Space) → ℝ) → Prop

def Particles.IsState {N : ℕ} (S : Particles N) (ψ : (Fin N → Space) → ℝ) : Prop :=
  ContDiff ℝ (⊤ : ℕ∞) ψ ∧ HasCompactSupport ψ ∧ S.Allowed ψ ∧ ∫ x, ψ x ^ 2 = 1

noncomputable def kinetic {N : ℕ} (mass : Fin N → ℝ) (ψ : (Fin N → Space) → ℝ)
    (x : Fin N → Space) : ℝ :=
  ∑ i, ∑ k, fderiv ℝ ψ x (Pi.single i (EuclideanSpace.single k 1)) ^ 2 / (2 * mass i)

noncomputable def Particles.energy {N : ℕ} (S : Particles N) (ψ : (Fin N → Space) → ℝ) : ℝ :=
  ∫ x, (kinetic S.mass ψ x + S.potential x * ψ x ^ 2)

noncomputable def Particles.groundEnergy {N : ℕ} (S : Particles N) : ℝ :=
  sInf (S.energy '' {ψ | S.IsState ψ})

/-- The Pauli principle for electrons, of which the first `up` have spin up and the rest spin down. -/
def Pauli {N : ℕ} (up : ℕ) (ψ : (Fin N → Space) → ℝ) : Prop :=
  ∀ i j : Fin N, i ≠ j → (i.val < up ↔ j.val < up) → ∀ x, ψ (x ∘ Equiv.swap i j) = -ψ x

/-- The Coulomb energy of electrons at `x`, among nuclei given as (charge, position). -/
noncomputable def coulomb {N : ℕ} (nuclei : List (ℝ × Space)) (x : Fin N → Space) : ℝ :=
  ∑ i, ((∑ j ∈ Finset.Iio i, 1 / ‖x i - x j‖) - (nuclei.map fun n => n.1 / ‖x i - n.2‖).sum)

/-- The Coulomb repulsion of the nuclei, with each pair counted once. -/
noncomputable def nuclearRepulsion : List (ℝ × Space) → ℝ
  | [] => 0
  | n :: rest => (rest.map fun m => n.1 * m.1 / ‖n.2 - m.2‖).sum + nuclearRepulsion rest

/-- `N` electrons, `up` of them with spin up, among fixed nuclei. -/
noncomputable def molecule (N up : ℕ) (nuclei : List (ℝ × Space)) : Particles N where
  mass _ := 1
  potential x := coulomb nuclei x + nuclearRepulsion nuclei
  Allowed := Pauli up

/-- The same particles, with a further condition on their wave function. -/
def Particles.restrict {N : ℕ} (S : Particles N) (P : ((Fin N → Space) → ℝ) → Prop) : Particles N :=
  { S with Allowed := fun ψ => S.Allowed ψ ∧ P ψ }

/-- The same particles, with `V` added to their potential energy. -/
def Particles.perturb {N : ℕ} (S : Particles N) (V : (Fin N → Space) → ℝ) : Particles N :=
  { S with potential := fun x => S.potential x + V x }

/-- The energy levels, by the min-max principle. They are counted from 0, with multiplicity. -/
noncomputable def Particles.level {N : ℕ} (S : Particles N) (k : ℕ) : ℝ :=
  sInf {E | ∃ ψ : Fin (k + 1) → (Fin N → Space) → ℝ, ∀ c : Fin (k + 1) → ℝ, ∑ a, c a ^ 2 = 1 →
    S.IsState (∑ a, c a • ψ a) ∧ S.energy (∑ a, c a • ψ a) ≤ E}

noncomputable def mean {N : ℕ} (f ψ : (Fin N → Space) → ℝ) : ℝ :=
  ∫ x, f x * ψ x ^ 2

/-- The value of `A` in the ground state, or its least value if there are several: the lower limit of
`A ψ` as the energy of `ψ` tends to the lowest. -/
noncomputable def Particles.groundValue {N : ℕ} (S : Particles N) (A : ((Fin N → Space) → ℝ) → ℝ) : ℝ :=
  sSup {a | ∃ ε > 0, ∀ ψ, S.IsState ψ → S.energy ψ ≤ S.groundEnergy + ε → a ≤ A ψ}

noncomputable def nuclei : List (ℝ × Space) :=
  [(6, !₂[0.007, -0.493, -0.407]), (6, !₂[-0.005, -0.634, 1.736]), (3, !₂[-0.012, 0.192, -3.472]),
   (3, !₂[0.008, 2.461, 0.321]), (1, !₂[-0.017, 0.877, 2.744]), (1, !₂[0.016, -2.076, -1.259])]

noncomputable def quantity : ℝ :=
  (molecule 20 10 nuclei).groundEnergy

def Claim (bound : ℝ) : Prop :=
  bound ≤ quantity
```

## Numerical facts

These assertions were checked in ball arithmetic. The proof assumes them, as the proposition `Facts` about exact real numbers, with their definitions in the namespace `Numerics`. A body of `...` stands for an array in the certificate.

```python
def ZZ(A:Nat)->Real:
    return (6 if A==0 else 6 if A==1 else 3 if A==2 else 3 if A==3 else 1 if A==4 else 1)
@table(6)
def RR(A:Nat)->Real:
    return (1.065 if A==0 else 1.065 if A==1 else 2.05 if A==2 else 1.96 if A==3 else 0.735 if A==4 else 0.715)
def DD(A:Nat)->Real:
    return (978749/50000 if A==0 else 19620603/1000000 if A==1 else 3044437/1000000 if A==2 else 604079/200000 if A==3 else 138451/250000 if A==4 else 535269/1000000)
@table(6,13)
def pc(A:Nat,k:Nat)->Real:
    return ((-12396114346193715200000000000000/8720778205368893309992171281 if k==0 else 317337689847234560000000000000/40942620682483067183061837 if k==1 else -3365779952295821312000000000/192218876443582475037849 if k==2 else 19397501737879552000000000/902436039641232277173 if k==3 else -66764947928089825280000/4236788918503437921 if k==4 else 140722424016309248000/19891027786401117 if k==5 else -23253548607928832/10376122997601 if k==6 else 3258519721383905792/2334627674460225 if k==7 else -362372487960554816/274017332683125 if k==8 else 270376707445336/397057515625 if k==9 else -1156023315 … (3245 more characters)
def XN(A:Nat,k:Nat)->Nat:
    return ((262151 if k==0 else 261651 if k==1 else 261737) if A==0 else (262139 if k==0 else 261510 if k==1 else 263880) if A==1 else (262132 if k==0 else 262336 if k==1 else 258672) if A==2 else (262152 if k==0 else 264605 if k==1 else 262465) if A==3 else (262127 if k==0 else 263021 if k==1 else 264888) if A==4 else (262160 if k==0 else 260068 if k==1 else 260885))
def XX(A:Nat,k:Nat)->Real:
    return (real(XN(A,k))-262144)/1000
def al(a:Nat)->Real: ...
def ce(a:Nat,k:Nat)->Real: ...
def vv(i:Nat,a:Nat)->Real: ...
def wa(j:Nat)->Real: ...
def wc(j:Nat)->Real: ...
def ss(b:Nat)->Real: ...
def qq(A:Nat,b:Nat)->Real: ...
def kap()->Real: ...
def NR()->Real:
    return sum(sum((ZZ(A)*ZZ(B)/sqrt(sum((XX(A,k)-XX(B,k))**2 for k in range(3))) if A<B else 0) for B in range(6)) for A in range(6))
assert all(0<wa(j) and 0<=wc(j) and 0<=ss(j) for j in range(5))
def ww(r:Real)->Real:
    return sum(wc(j)*exp(-wa(j)*r**2) for j in range(5))
assert all((real(i)+1)/4000*ww(i/4000)<=1 for i in range(8000000))
assert sum(wc(j)/wa(j) for j in range(5))<=2000
def ker(a:Real,s:Real,r:Real)->Real:
    return exp(-(a/(1+a*s))*r**2)/sqrt(1+a*s)**3
def SE(j:Nat)->Real:
    return sum(sum(sum(sum(qq(A,a)*qq(B,b)*ker(wa(j),ss(a)+ss(b),(0 if A==B else sqrt(sum((XX(A,k)-XX(B,k))**2 for k in range(3))))) for b in range(5)) for B in range(6)) for a in range(5)) for A in range(6))
def EE()->Real:
    return sum(wc(j)*(10+SE(j)/2) for j in range(5))+20*kap()
assert -123.1534<=show(NR()-EE()-sum(DD(A) for A in range(6)))
def mm(a:Real,b:Real,h:Real)->Real:
    return min(a*h,b*h)
def hl(A:Nat,k:Nat,a:Real,b:Real)->Real:
    return 0 if k==0 else pc(A,k-1)+mm(a,b,hl(A,k-1,a,b))
def hb(A:Nat,k:Nat,a:Real,b:Real)->Real:
    return hl(A,13,a,b) if k==0 else min(hb(A,k-1,a,(a+b)/2),hb(A,k-1,(a+b)/2,b))
def vl(A:Nat,a:Real,b:Real)->Real:
    return hb(A,(13 if A<2 else 9),a,b) if b+0.0000001<RR(A) else -ZZ(A)/a if RR(A)+0.0000001<a else min(hb(A,(13 if A<2 else 9),a,b),-ZZ(A)/RR(A))
def ul(A:Nat,i:Nat)->Real:
    return sum(sum(wc(j)*mm((ker(wa(j),ss(b),(real(i)+1)/1000) if i<200000 else 0),ker(wa(j),ss(b),i/1000),qq(A,b)) for b in range(5)) for j in range(5))
@table(6,200001)
def T0(A:Nat,i:Nat)->Real:
    return ul(A,i)+(vl(A,i/1000,(real(i)+1)/1000) if i<200000 else -ZZ(A)/200)
@table(21,6,200001)
def TT(l:Nat,A:Nat,i:Nat)->Real:
    return T0(A,i) if l==0 else min(TT(l-1,A,i),TT(l-1,A,min(i+2**(l-1),200000)))
def isq(f:Nat,n:Nat,g:Nat)->Nat:
    return g if f==0 else g if g*g<=n else isq(f-1,n,(g+n//g)//2)
def df(a:Nat,b:Nat)->Nat:
    return ((a-b)+(b-a))**2
def rad(l:Nat)->Nat:
    return 2**l*7//4+1
def lk(l:Nat,A:Nat,n:Nat,g:Nat)->Real:
    return min(TT(l+2,A,min(g-rad(l),200000)),T0(A,min(g+rad(l),200000))) if g*g<=n and n<(g+1)*(g+1) and 2*rad(l)<=2**(l+2) else TT(20,A,0)
def lk2(l:Nat,A:Nat,n:Nat)->Real:
    return lk(l,A,n,isq(40,n,n//8000+2001))
def cell(l:Nat,x:Nat,y:Nat,z:Nat)->Real:
    return kap()+sum(lk2(l,A,df(x,XN(A,0))+df(y,XN(A,1))+df(z,XN(A,2))) for A in range(6))
def tree(l:Nat,x:Nat,y:Nat,z:Nat)->Nat:
    return 1 if l==0 else 0 if 0<cell(l-1,x+2**(l-1),y+2**(l-1),z+2**(l-1)) else sum(sum(sum(tree(l-1,x+a*2**(l-1),y+b*2**(l-1),z+c*2**(l-1)) for c in range(2)) for b in range(2)) for a in range(2))
assert tree(19,0,0,0)==0
assert 0<=kap()+sum(T0(A,200000) for A in range(6))
assert all(0<al(a) for a in range(78))
def nmN(p:Real)->Real:
    return sqrt(pi/p)**3
def clN(p:Real,d:Real)->Real:
    return 2*pi/p*boys(0,p*d)
@table(78,78)
def KK(a:Nat,b:Nat)->Real:
    return exp(-(al(a)*al(b)/(al(a)+al(b)))*sum((ce(b,k)-ce(a,k))**2 for k in range(3)))
@table(78,78,3)
def MM(a:Nat,b:Nat,k:Nat)->Real:
    return al(a)/(al(a)+al(b))*ce(a,k)+al(b)/(al(a)+al(b))*ce(b,k)
@table(78,78)
def SS(a:Nat,b:Nat)->Real:
    return KK(a,b)*nmN(al(a)+al(b))
@table(10,78)
def GS(i:Nat,c:Nat)->Real:
    return vv(i,c)-sum((sum(sum(vv(i,a)*GS(j,b)*SS(a,b) for b in range(78)) for a in range(78))/sum(sum(GS(j,a)*GS(j,b)*SS(a,b) for b in range(78)) for a in range(78))*GS(j,c) if j<i else 0) for j in range(i))
@table(10)
def GN(i:Nat)->Real:
    return sum(sum(GS(i,a)*GS(i,b)*SS(a,b) for b in range(78)) for a in range(78))
assert all(0<GN(i) for i in range(10))
@table(10,78)
def CC(i:Nat,a:Nat)->Real:
    return GS(i,a)/sqrt(GN(i))
@table(10,10,78,78)
def PP(i:Nat,j:Nat,a:Nat,b:Nat)->Real:
    return CC(i,a)*CC(j,b)
def kin(k:Nat,i:Nat,j:Nat)->Real:
    return sum(sum(PP(i,j,a,b)*(4*al(a)*al(b)*KK(a,b)*((1/(2*(al(a)+al(b)))+(MM(a,b,k)-ce(a,k))*(MM(a,b,k)-ce(b,k)))*nmN(al(a)+al(b)))) for b in range(78)) for a in range(78))
def att(A:Nat,i:Nat,j:Nat)->Real:
    return sum(sum(PP(i,j,a,b)*(KK(a,b)*clN(al(a)+al(b),sum((XX(A,k)-MM(a,b,k))**2 for k in range(3)))) for b in range(78)) for a in range(78))
@table(78,78,78,78)
def eri(a:Nat,b:Nat,c:Nat,d:Nat)->Real:
    p=al(a)+al(b)
    q=al(c)+al(d)
    return KK(a,b)*KK(c,d)*(nmN(p+q)*clN(p*q/(p+q),sum((MM(c,d,k)-MM(a,b,k))**2 for k in range(3))))
@table(78,78,10,10)
def HH(a:Nat,b:Nat,k:Nat,l:Nat)->Real:
    return sum(sum(PP(k,l,c,d)*eri(a,b,c,d) for d in range(78)) for c in range(78))
def VV(i:Nat,j:Nat,k:Nat,l:Nat)->Real:
    return sum(sum(PP(i,j,a,b)*HH(a,b,k,l) for b in range(78)) for a in range(78))
assert show(1/2*sum(sum(kin(k,i%10,i%10) for k in range(3)) for i in range(20))+(1/2*sum(sum(VV(i%10,i%10,j%10,j%10)-(VV(i%10,j%10,j%10,i%10) if i//10==j//10 else 0) for j in range(20)) for i in range(20))-sum(sum(ZZ(A)*att(A,i%10,i%10) for A in range(6)) for i in range(20))+NR()))< -91.4261
```

The certificate's arrays, by value or by size: al: 78; ce: 78 × 3; vv: 10 × 78; wa = [1.297469168526004, 0.318917925261202, 0.08258964702251884, 0.012160233859972249, 0.0005101860053616412]; wc = [0.9867312764200136, 0.4038199239839943, 0.24377144897413636, 0.15814261495398288, 0.052651917263637375]; ss = [0.01, 0.12, 0.3, 0.7, 1.6]; qq: 6 × 5; kap = 0.2402775110946618.

The calls to `show` printed:

```text
[-123.1533151949753400320259 +/- 3.72e-23]
[-91.42616941273898502867747 +/- 1.53e-12]
```

## Proof

Comments that start with `-->` or `/->` are Lean's own output: what is new in the first goal and its hypotheses before the next tactic, apart from very long entries. In them, … is a subterm that hasn't changed since that goal or hypothesis was last shown.

```lean
open MeasureTheory Real Set
noncomputable section
def Has {α} [MeasureSpace α] (f : α → ℝ) (v : ℝ) : Prop := Integrable f ∧ ∫ x, f x = v
section
variable {α : Type} [MeasureSpace α] {f g : α → ℝ} {u v : ℝ}
lemma Has.of (h : ∫ x, f x = v) (n : v ≠ 0) : Has f v := ⟨.of_integral_ne_zero (h ▸ n), h⟩
lemma Has.cg (h : Has f u) (a : ∀ x, g x = f x) (b : v = u) : Has g v := by rwa [funext a, b]
lemma Has.mul (h : Has f u) (c : ℝ) : Has (fun x => c * f x) (c*u) := ⟨h.1.const_mul c, by rw [integral_const_mul, h.2]⟩
lemma Has.add (h : Has f u) (k : Has g v) : Has (fun x => f x + g x) (u+v) := ⟨h.1.add k.1, by rw [integral_add h.1 k.1, h.2,k.2]⟩
lemma Has.sub (h : Has f u) (k : Has g v) : Has (fun x => f x - g x) (u-v) := ⟨h.1.sub k.1, by rw [integral_sub h.1 k.1, h.2,k.2]⟩
lemma Has.sum {ι} (s : Finset ι) {f : ι → α → ℝ} {v : ι → ℝ} (h : ∀ i, Has (f i) (v i)) : Has (fun x => ∑ i ∈ s, f i x) (∑ i ∈ s, v i) := …  -- left out, as it's much like another proof
lemma has (h : Integrable f) : Has f (∫ x, f x) := ⟨h,rfl⟩
lemma Has.mp {β : Type} [MeasureSpace β] (h : Has f u) {e : β → α} (m : MeasurePreserving e) : Has (fun x => f (e x)) u := by
  refine ⟨m.integrable_comp_of_integrable h.1, ?_⟩
  --> ⊢ ∫ (x : β), (fun x => f (e x)) x = u
  rw [← integral_map m.aemeasurable (by rw [m.map_eq]; exact h.1.1), m.map_eq, h.2]
lemma Has.prod {β : Type} [MeasureSpace β] [SigmaFinite (volume : Measure α)] [SigmaFinite (volume : Measure β)] {g : β → ℝ} (h : Has f u) (k : Has g v) : Has (fun x : α × β => f x.1*g x.2) (u*v) :=
  ⟨h.1.mul_prod k.1, by rw [← h.2,← k.2]; exact integral_prod_mul f g⟩
end
macro "fs" : tactic => `(tactic| first | (field_simp <;> ring1) | ring1)
macro "sc " i:ident : tactic => `(tactic| refine Finset.sum_congr rfl fun $i _ => ?_)
def G (a : ℝ) (P x : Space) : ℝ := rexp (-a*‖x-P‖^2)
def nm (a : ℝ) : ℝ := √(π/a)^3
lemma Gp (a P x) : 0 < G a P x := exp_pos _
lemma Gs (a P x) : G a P x = G a x P := by simp [G, norm_sub_rev]
lemma nmp {a} (h : 0<a) : 0 < nm a := by unfold nm; positivity
lemma nsq (x : Space) : ‖x‖^2 = x 0^2+x 1^2+x 2^2 := by simp [EuclideanSpace.norm_sq_eq, Fin.sum_univ_three]
def mid (a b : ℝ) (P Q : Space) : Space := (a/(a+b)) • P+(b/(a+b)) • Q
lemma Gmul {a b} (h : 0<a+b) (P Q x) : G a P x*G b Q x = G (a*b/(a+b)) P Q * G (a+b) (mid a b P Q) x := by
  simp only [G, ← exp_add, nsq]; congr 1; simp [mid]; fs
lemma G1 {a} (h : 0<a) (P) : Has (G a P) (nm a) := by
  refine .of ?_ (nmp h).ne'
  unfold G nm
  rw [integral_sub_right_eq_self (fun x : Space => rexp (-a*‖x‖^2)), GaussianFourier.integral_rexp_neg_mul_sq_norm h, sqrt_eq_rpow, ← rpow_natCast, ← rpow_mul (by positivity)]
  norm_num
lemma G2 {a b} (h : 0<a+b) (P Q) : Has (fun x => G a P x*G b Q x) (G (a*b/(a+b)) P Q*nm (a+b)) :=
  ((G1 h _).mul _).cg (Gmul h P Q) rfl
def bo (x : ℝ) : ℝ := ∫ t in (0:ℝ)..1, rexp (-x*t^2)
lemma tint {p} (hp : 0<p) (P Q) : ∫ t in Ioi (0:ℝ), G (p*t^2/(p+t^2)) P Q*nm (p+t^2) = √π^3/p*bo (p*‖Q-P‖^2) := by
  let F := fun u => ∫ t in (0:ℝ)..u, rexp (-(p*‖Q-P‖^2)*t^2)
  have d (u) : HasDerivAt F (rexp (-(p*‖Q-P‖^2)*u^2)) u := (Continuous.integral_hasStrictDerivAt (f:=fun t => rexp (-(p*‖Q-P‖^2)*t^2)) (by fun_prop) 0 u).hasDerivAt
  have l : Filter.Tendsto (fun t : ℝ => t/√(p+t^2)) .atTop (nhds 1) := by
    have : Filter.Tendsto (fun t : ℝ => p+t^2) .atTop .atTop := Filter.tendsto_atTop_add_const_left _ _ (Filter.tendsto_pow_atTop (by simp))
    have := ((this.const_div_atTop p).const_sub 1).sqrt
    --> this : Filter.Tendsto (fun x => √(1 - p / (p + x ^ 2))) Filter.atTop (nhds √(1 - 0))
    simp only [sub_zero, sqrt_one] at this
    --> this : Filter.Tendsto (fun x => √(1 - p / (p + x ^ 2))) Filter.atTop (nhds 1)
    apply this.congr'
    --> ⊢ (fun x => √(1 - p / (p + x ^ 2))) =ᶠ[Filter.atTop] fun t => t / √(p + t ^ 2)
    filter_upwards [Filter.eventually_gt_atTop 0] with t ht
    --> t : ℝ;  ht : 0 < t  ⊢ √(1 - p / (p + t ^ 2)) = t / √(p + t ^ 2)
    rw [show 1-p/(p+t^2)=t^2/(p+t^2) by fs, sqrt_div (sq_nonneg _), sqrt_sq ht.le]
  rw [integral_Ioi_of_hasDerivAt_of_nonneg' (g:=fun t => √π^3/p*F (t/√(p+t^2))) ?_ (fun t _ => (mul_pos (Gp ..) (nmp (by positivity))).le) (((d 1).continuousAt.tendsto.comp l).const_mul _)]
  --> ⊢ √π ^ 3 / p * F 1 - √π ^ 3 / p * F (0 / √(p + 0 ^ 2)) = √π ^ 3 / p * bo (p * ‖Q - P‖ ^ 2)
  · simp [F,bo]
  --> ⊢ ∀ x ∈ Ici 0, HasDerivAt (fun t => √π ^ 3 / p * F (t / √(p + t ^ 2))) (G (p * x ^ 2 / (p + x ^ 2)) P Q * nm (p + x ^ 2)) x
  intro t _
  --> t : ℝ;  a✝ : t ∈ Ici 0
  --> ⊢ HasDerivAt (fun t => √π ^ 3 / p * F (t / √(p + t ^ 2))) (G (p * t ^ 2 / (p + t ^ 2)) P Q * nm (p + t ^ 2)) t
  have h : 0<p+t^2 := by positivity
  have s := sq_sqrt h.le
  --> s : √(p + t ^ 2) ^ 2 = p + t ^ 2
  have z := sqrt_pos.2 h
  --> z : 0 < √(p + t ^ 2)
  have e : HasDerivAt (fun t => t/√(p+t^2)) (p/√(p+t^2)^3) t := by
    refine ((hasDerivAt_id' t).div (((hasDerivAt_pow 2 t).const_add p).sqrt h.ne') z.ne').congr_deriv ?_
    --> ⊢ (1 * √(p + t ^ 2) - t * (↑2 * t ^ (2 - 1) / (2 * √(p + t ^ 2)))) / √(p + t ^ 2) ^ 2 = p / √(p + t ^ 2) ^ 3
    norm_num; field_simp; /-> ⊢ √(p + t ^ 2) ^ 2 - t ^ 2 = p -/ linarith
  refine (((d _).comp t e).const_mul _).congr_deriv ?_
  --> ⊢ √π ^ 3 / p * (rexp (-(p * ‖Q - P‖ ^ 2) * (t / √(p + t ^ 2)) ^ 2) * (p / √(p + t ^ 2) ^ 3)) = G (p * t ^ 2 / (p + t ^ 2)) P Q * nm (p + t ^ 2)
  rw [G,nm,sqrt_div pi_pos.le,div_pow,s,show -(p*‖Q-P‖^2)*(t^2/(p+t^2)) = -(p*t^2/(p+t^2))*‖Q-P‖^2 by ring]; /-> ⊢ √π ^ 3 / p * (rexp (-(p * t ^ 2 / (p + t ^ 2)) * ‖Q - P‖ ^ 2) * (p / √(p + t ^ 2) ^ 3)) = rexp (-(p * t ^ 2 / (p + t ^ 2)) * ‖Q - P‖ ^ 2) * (√π / √(p + t ^ 2)) ^ 3 -/ fs
lemma bop (x) : 0<bo x := intervalIntegral.intervalIntegral_pos_of_pos (Continuous.intervalIntegrable (by fun_prop) _ _) (fun _ => exp_pos _) one_pos
def cl (p : ℝ) (P Q : Space) := 2*π/p*bo (p*‖Q-P‖^2)
lemma coul {α : Type} [MeasureSpace α] [SigmaFinite (volume : Measure α)] {F d : α → ℝ} (mF : Measurable F) (md : Measurable d) (F0 : ∀ x, 0<F x) (d0 : ∀ x, 0≤d x) {p K : ℝ} (hp : 0<p) (hK : 0<K) (P Q)
    (h : ∀ t : ℝ, ∫ x, F x*rexp (-t^2*d x^2) = K*(G (p*t^2/(p+t^2)) P Q*nm (p+t^2))) : Has (fun x => F x/d x) (K*cl p P Q) := by
  have b := bop (p*‖Q-P‖^2)
  --> b : 0 < bo (p * ‖Q - P‖ ^ 2)
  have e : ∫ t in Ioi (0:ℝ), ∫ x, F x*rexp (-t^2*d x^2) = K*(√π^3/p*bo (p*‖Q-P‖^2)) := by simp only [h, integral_const_mul, tint hp]
  have i : Integrable (Function.uncurry fun (t:ℝ) x => F x*rexp (-t^2*d x^2)) ((volume.restrict (Ioi 0)).prod volume) := by
    refine (integrable_prod_iff (Measurable.aestronglyMeasurable (by fun_prop))).2 ⟨.of_forall fun t => (Has.of (h t) (mul_pos hK (mul_pos (Gp ..) (nmp (by positivity)))).ne').1, .of_integral_ne_zero ?_⟩
    --> ⊢ ∫ (a : ℝ) in Ioi 0, ∫ (y : α), ‖Function.uncurry (fun t x => F x * rexp (-t ^ 2 * d x ^ 2)) (a, y)‖ ≠ 0
    simp only [Function.uncurry, norm_eq_abs, abs_mul, abs_exp, abs_of_pos (F0 _), e]; /-> ⊢ K * (√π ^ 3 / p * bo (p * ‖Q - P‖ ^ 2)) ≠ 0 -/ positivity
  rw [integral_integral_swap i] at e
  --> e : ∫ (y : α), ∫ (x : ℝ) in Ioi 0, F y * rexp (-x ^ 2 * d y ^ 2) = K * (√π ^ 3 / p * bo (p * ‖Q - P‖ ^ 2))
  have k (x) : ∫ t in Ioi (0:ℝ), F x*rexp (-t^2*d x^2) = √π/2*(F x/d x) := by
    simp only [show ∀ t:ℝ, -t^2*d x^2 = -(d x*d x)*t^2 from fun t => by ring]
    --> ⊢ ∫ (t : ℝ) in Ioi 0, F x * rexp (-(d x * d x) * t ^ 2) = √π / 2 * (F x / d x)
    rw [integral_const_mul, integral_gaussian_Ioi, sqrt_div pi_pos.le, sqrt_mul_self (d0 x)]; /-> ⊢ F x * (√π / d x / 2) = √π / 2 * (F x / d x) -/ ring
  simp only [k] at e
  --> e : ∫ (y : α), √π / 2 * (F y / d y) = K * (√π ^ 3 / p * bo (p * ‖Q - P‖ ^ 2))
  rw [integral_const_mul, pow_succ, sq_sqrt pi_pos.le] at e
  --> e : √π / 2 * ∫ (a : α), F a / d a = K * (π * √π / p * bo (p * ‖Q - P‖ ^ 2))
  refine .of (mul_left_cancel₀ (a:=√π/2) (by positivity) ?_) (by unfold cl; /-> ⊢ K * (2 * π / p * bo (p * ‖Q - P‖ ^ 2)) ≠ 0 -/ positivity)
  --> ⊢ √π / 2 * ∫ (x : α), F x / d x = √π / 2 * (K * cl p P Q)
  rw [e,cl]; /-> ⊢ K * (π * √π / p * bo (p * ‖Q - P‖ ^ 2)) = √π / 2 * (K * (2 * π / p * bo (p * ‖Q - P‖ ^ 2))) -/ ring
lemma C1 {p} (hp : 0<p) (P Q) : Has (fun x => G p P x/‖x-Q‖) (cl p P Q) := by
  simpa using coul (F:=G p P) (d:=fun x => ‖x-Q‖) (by unfold G; fun_prop) (by fun_prop) (Gp _ _) (fun _ => norm_nonneg _) hp one_pos P Q fun t => by rw [one_mul]; /-> t : ℝ  ⊢ ∫ (x : Space), G p P x * rexp (-t ^ 2 * ‖x - Q‖ ^ 2) = G (p * t ^ 2 / (p + t ^ 2)) P Q * nm (p + t ^ 2) -/ exact (G2 (by positivity) P Q).2
lemma nmm {a b c d : ℝ} (ha : 0<a) (hc : 0<c) (h : a*b=c*d) : nm a*nm b=nm c*nm d := by
  unfold nm; rw [← mul_pow,← mul_pow,← sqrt_mul (by positivity),← sqrt_mul (by positivity),div_mul_div_comm,div_mul_div_comm,h]
lemma C2 {p q} (hp : 0<p) (hq : 0<q) (P Q) : Has (fun x : Space × Space => G p P x.1*G q Q x.2/‖x.1-x.2‖) (nm (p+q)*cl (p*q/(p+q)) P Q) := by
  refine coul (by unfold G; fun_prop) (by fun_prop) (fun _ => mul_pos (Gp ..) (Gp ..)) (fun _ => norm_nonneg _) (by positivity) (nmp (by positivity)) P Q fun t => ?_
  --> t : ℝ
  --> ⊢ ∫ (x : Space × Space), G p P x.1 * G q Q x.2 * rexp (-t ^ 2 * ‖x.1 - x.2‖ ^ 2) = nm (p + q) * (G (p * q / (p + q) * t ^ 2 / (p * q / (p + q) + t ^ 2)) P Q * nm (p * q / (p + q) + t ^ 2))
  rw [Measure.volume_eq_prod, integral_prod]
  --> ⊢ ∫ (x : Space) (y : Space), G p P (x, y).1 * G q Q (x, y).2 * rexp (-t ^ 2 * ‖(x, y).1 - (x, y).2‖ ^ 2) = …
  · have k (x) : ∫ y, G p P x*G q Q y*rexp (-t^2*‖x-y‖^2) = nm (q+t^2)*(G p P x*G (q*t^2/(q+t^2)) Q x) :=
      (((G2 (a:=q) (b:=t^2) (by positivity) Q x).mul (G p P x)).cg (fun y => by rw [Gs _ x y, mul_assoc]; rfl) (by ring)).2
    simp only [k]
    --> ⊢ ∫ (x : Space), nm (q + t ^ 2) * (G p P x * G (q * t ^ 2 / (q + t ^ 2)) Q x) = …
    rw [integral_const_mul,(G2 (by positivity) P Q).2,mul_left_comm,mul_left_comm (nm _)]
    --> ⊢ G (p * (q * t ^ 2 / (q + t ^ 2)) / (p + q * t ^ 2 / (q + t ^ 2))) P Q * (nm (q + t ^ 2) * nm (p + q * t ^ 2 / (q + t ^ 2))) = … * (nm (p + q) * nm (p * q / (p + q) + t ^ 2))
    congr 1
    --> ⊢ G (p * (q * t ^ 2 / (q + t ^ 2)) / (p + q * t ^ 2 / (q + t ^ 2))) P Q = G (p * q / (p + q) * t ^ 2 / (p * q / (p + q) + t ^ 2)) P Q
    · congr 1; /-> ⊢ p * (q * t ^ 2 / (q + t ^ 2)) / (p + q * t ^ 2 / (q + t ^ 2)) = p * q / (p + q) * t ^ 2 / (p * q / (p + q) + t ^ 2) -/ fs
    --> ⊢ nm (q + t ^ 2) * nm (p + q * t ^ 2 / (q + t ^ 2)) = nm (p + q) * nm (p * q / (p + q) + t ^ 2)
    · exact nmm (by positivity) (by positivity) (by fs)
  --> ⊢ Integrable (fun x => G p P x.1 * G q Q x.2 * rexp (-t ^ 2 * ‖x.1 - x.2‖ ^ 2)) (volume.prod volume)
  · refine ((G1 hp P).prod (G1 hq Q)).1.mul_bdd (c:=1) (Continuous.aestronglyMeasurable (by fun_prop)) (.of_forall fun x => ?_)
    --> x : Space × Space  ⊢ ‖rexp (-t ^ 2 * ‖x.1 - x.2‖ ^ 2)‖ ≤ 1
    simp; /-> ⊢ 0 ≤ t ^ 2 * ‖x.1 - x.2‖ ^ 2 -/ positivity
def Ker (a s r : ℝ) := rexp (-(a/(1+a*s))*r^2)/√(1+a*s)^3
lemma kerpd {ι} [Fintype ι] {a : ℝ} (ha : 0<a) (s q : ι → ℝ) (hs : ∀ i, 0≤ s i) (P : ι → Space) : 0≤∑ i, ∑ j, q i*q j*Ker a (s i+s j) ‖P i-P j‖ := by
  let b := fun i => 2*a/(1+2*a*s i)
  have hb (i) : 0<b i := by have := hs i; /-> this : 0 ≤ s i -/ positivity
  let e := fun i x => q i/nm (b i)*G (b i) (P i) x
  have h (i j) : Has (fun x => nm a*(e i x*e j x)) (q i*q j*Ker a (s i+s j) ‖P i-P j‖) := by
    have := hs i; have := hs j; have := nmp (hb i); have := nmp (hb j)
    --> this✝² : 0 ≤ s i;  this✝¹ : 0 ≤ s j;  this✝ : 0 < nm (b i);  this : 0 < nm (b j)
    refine ((G2 (add_pos (hb i) (hb j)) (P i) (P j)).mul (nm a*q i*q j/(nm (b i)*nm (b j)))).cg (fun x => by simp only [e]; ring) ?_
    --> ⊢ q i * q j * Ker a (s i + s j) ‖P i - P j‖ = nm a * q i * q j / (nm (b i) * nm (b j)) * (G (b i * b j / (b i + b j)) (P i) (P j) * nm (b i + b j))
    have u : b i*b j/(b i+b j)=a/(1+a*(s i+s j)) := by simp only [b]; /-> ⊢ 2 * a / (1 + 2 * a * s i) * (2 * a / (1 + 2 * a * s j)) / (2 * a / (1 + 2 * a * s i) + 2 * a / (1 + 2 * a * s j)) = a / (1 + a * (s i + s j)) -/ fs
    have z := add_pos (hb i) (hb j)
    --> z : 0 < b i + b j
    have := nmp z; have := nmp ha
    --> this✝ : 0 < nm (b i + b j);  this : 0 < nm a
    have w : nm (a/(1+a*(s i+s j)))=nm a*√(1+a*(s i+s j))^3 := by
      unfold nm; rw [← mul_pow,← sqrt_mul (by positivity)]; congr 2; /-> ⊢ π / (a / (1 + a * (s i + s j))) = π / a * (1 + a * (s i + s j)) -/ fs
    rw [nmm (hb i) z (d:=b i*b j/(b i+b j)) (by fs),u,w,Gs,G,Ker]; /-> ⊢ q i * q j * (rexp (-(a / (1 + a * (s i + s j))) * ‖P i - P j‖ ^ 2) / √(1 + a * (s i + s j)) ^ 3) = nm a * q i * q j / (nm (b i + b j) * (nm a * √(1 + a * (s i + s j)) ^ 3)) * (rexp (-(a / (1 + a * (s i + s j))) * ‖P i - P j‖ ^ 2) * nm (b i + b j)) -/ fs
  rw [← (Has.sum .univ fun i => Has.sum .univ (h i)).2]
  --> ⊢ 0 ≤ ∫ (x : Space), (fun x => ∑ i, ∑ i_1, nm a * (e i x * e i_1 x)) x
  refine integral_nonneg fun x => ?_
  --> x : Space  ⊢ 0 x ≤ ∑ i, ∑ i_1, nm a * (e i x * e i_1 x)
  simp only [← Finset.mul_sum,← Finset.sum_mul]
  --> ⊢ 0 x ≤ nm a * ((∑ i, e i x) * ∑ i, e i x)
  exact mul_nonneg (nmp ha).le (mul_self_nonneg _)
abbrev ev (k : Fin 3) : Space := EuclideanSpace.single k 1
def gr (u : Space → ℝ) (x : Space) := ∑ k, fderiv ℝ u x (ev k)^2
abbrev Cf := Fin 20 → Space
lemma hprod {n} {f : Fin n → Space → ℝ} {v : Fin n → ℝ} (h : ∀ i, Has (f i) (v i)) : Has (fun x : Fin n → Space => ∏ i, f i (x i)) (∏ i, v i) := …  -- left out, as it's much like another proof
lemma slot1 {n} (i : Fin (n+1)) {g : Space → ℝ} {u} (k : Has g u) {f : Fin n → Space → ℝ} {v : Fin n → ℝ} (h : ∀ i, Has (f i) (v i)) : Has (fun x : Fin (n+1) → Space => g (x i)*∏ l, f l (x (i.succAbove l))) (u*∏ l, v l) :=
  (k.prod (hprod h)).mp (volume_preserving_piFinSuccAbove (fun _ => Space) i)
lemma slot2 {n} (i : Fin (n+2)) (j : Fin (n+1)) {g : Space × Space → ℝ} {u} (k : Has g u) {f : Fin n → Space → ℝ} {v : Fin n → ℝ} (h : ∀ i, Has (f i) (v i)) : Has (fun x : Fin (n+2) → Space => g (x i,x (i.succAbove j))*∏ l, f l (x (i.succAbove (j.succAbove l)))) (u*∏ l, v l) := by
  have a := (k.prod (hprod h)).mp (volume_preserving_prodAssoc.symm _)
  --> a : Has (fun x => g (MeasurableEquiv.prodAssoc.symm x).1 * ∏ i, f i ((MeasurableEquiv.prodAssoc.symm x).2 i)) (u * ∏ i, v i)
  have b := a.mp (β:=Space × (Fin (n+1) → Space)) ((MeasurePreserving.id volume).prod (volume_preserving_piFinSuccAbove (fun _ => Space) j))
  --> b : Has (fun x => g (MeasurableEquiv.prodAssoc.symm (Prod.map id (⇑(MeasurableEquiv.piFinSuccAbove (fun x => Space) j)) x)).1 * ∏ i, f i ((MeasurableEquiv.prodAssoc.symm (Prod.map id (⇑(MeasurableEquiv.piFinSuccAbove (fun x => Space) j)) x)).2 i)) (u * ∏ i, v i)
  exact b.mp (volume_preserving_piFinSuccAbove (fun _ => Space) i)
lemma domi {α} [TopologicalSpace α] [MeasureSpace α] [OpensMeasurableSpace α] {f g d : α → ℝ} (c : Continuous f) (s : HasCompactSupport f) (i : Integrable fun x => g x/d x) (cg : Continuous g) (p : ∀ x, 0<g x) : Integrable fun x => f x/d x := by
  have k : Continuous fun x => f x*(g x)⁻¹ := c.mul (cg.inv₀ fun x => (p x).ne')
  obtain ⟨C,h⟩ := k.bounded_above_of_compact_support s.mul_right
  --> C : ℝ;  h : ∀ (x : α), ‖f x * (g x)⁻¹‖ ≤ C
  refine (i.mul_bdd k.aestronglyMeasurable (.of_forall h)).congr (.of_forall fun x => ?_)
  --> x : α  ⊢ (fun x => g x / d x * (f x * (g x)⁻¹)) x = (fun x => f x / d x) x
  have := p x; dsimp only; /-> this : 0 < g x  ⊢ g x / d x * (f x * (g x)⁻¹) = f x / d x -/ fs
lemma int0 {f : Space → ℝ} (c : Continuous f) (s : HasCompactSupport f) (P) : Integrable fun x => f x/‖x-P‖ :=
  domi c s (C1 one_pos 0 P).1 (by unfold G; fun_prop) (Gp _ _)
lemma int1 {f : Cf → ℝ} (c : Continuous f) (s : HasCompactSupport f) (i P) : Integrable fun x => f x/‖x i-P‖ := by
  have := (slot1 (n:=19) i (C1 one_pos 0 P) fun _ => G1 one_pos 0).1
  --> this : Integrable (fun x => G 1 0 (x i) / ‖x i - P‖ * ∏ l, G 1 0 (x (i.succAbove l))) volume
  simp only [div_mul_eq_mul_div,G] at this
  --> this : Integrable (fun x => (rexp (-1 * ‖x i - 0‖ ^ 2) * ∏ l, rexp (-1 * ‖x (i.succAbove l) - 0‖ ^ 2)) / ‖x i - P‖) volume
  exact domi c s this (by fun_prop) fun x => by positivity
lemma int2 {f : Cf → ℝ} (c : Continuous f) (s : HasCompactSupport f) (i j) : Integrable fun x => f x/‖x i-x j‖ := by
  by_cases h : j=i
  --> h : j = i
  · simp [h]
  --> h : ¬j = i
  obtain ⟨j,rfl⟩ := Fin.exists_succAbove_eq h
  --> j : Fin 19;  h : ¬i.succAbove j = i  ⊢ Integrable (fun x => f x / ‖x i - x (i.succAbove j)‖) volume
  have := (slot2 (n:=18) i j (C2 one_pos one_pos 0 0) fun _ => G1 one_pos 0).1
  --> this : Integrable (fun x => G 1 0 (x i, x (i.succAbove j)).1 * G 1 0 (x i, x (i.succAbove j)).2 / ‖(x i, x (i.succAbove j)).1 - (x i, x (i.succAbove j)).2‖ * ∏ l, G 1 0 (x (i.succAbove (j.succAbove l)))) volume
  simp only [div_mul_eq_mul_div,G] at this
  --> this : Integrable (fun x => (rexp (-1 * ‖x i - 0‖ ^ 2) * rexp (-1 * ‖x (i.succAbove j) - 0‖ ^ 2) * ∏ l, rexp (-1 * ‖x (i.succAbove (j.succAbove l)) - 0‖ ^ 2)) / ‖x i - x (i.succAbove j)‖) volume
  exact domi c s this (by fun_prop) fun x => by positivity
def Pot (Z : Fin 6 → ℝ) (X : Fin 6 → Space) (N : ℝ) (x : Cf) := (1/2)*(∑ i, ∑ j, 1/‖x i-x j‖) - (∑ i, ∑ A, Z A/‖x i-X A‖)+N
def Mol (V : Cf → ℝ) : Particles 20 := ⟨fun _ => 1,V,Pauli 10⟩
class Cpt {α : Type} [TopologicalSpace α] [MeasurableSpace α] (μ : Measure α) : Prop extends IsLocallyFiniteMeasure μ where
  ex : ∃ K, IsCompact K ∧ μ.restrict K = μ
section
variable {α : Type} [MetricSpace α] [ProperSpace α] [MeasurableSpace α] [BorelSpace α] (μ : Measure α) [Cpt μ]
lemma ci {f : α → ℝ} (h : Continuous f) : Integrable f μ := by
  obtain ⟨K,k,e⟩ := Cpt.ex (μ:=μ)
  --> K : Set α;  k : IsCompact K;  e : μ.restrict K = μ
  rw [← e]; /-> ⊢ Integrable f (μ.restrict K) -/ exact h.continuousOn.integrableOn_compact k
lemma cc {f : ℝ → α → ℝ} (h : Continuous fun p : ℝ × α => f p.1 p.2) : Continuous fun t => ∫ x, f t x ∂μ := …  -- left out, as it's much like another proof
lemma cd {f g : ℝ → α → ℝ} (h : Continuous fun p : ℝ × α => f p.1 p.2) (h' : Continuous fun p : ℝ × α => g p.1 p.2) (d : ∀ t x, HasDerivAt (f · x) (g t x) t) (t) : HasDerivAt (fun t => ∫ x, f t x ∂μ) (∫ x, g t x ∂μ) t := by
  obtain ⟨K,k,e⟩ := Cpt.ex (μ:=μ)
  --> K : Set α;  k : IsCompact K;  e : μ.restrict K = μ
  obtain ⟨C,b⟩ := ((isCompact_closedBall t 1).prod k).exists_bound_of_continuousOn h'.continuousOn
  --> C : ℝ;  b : ∀ x ∈ Metric.closedBall t 1 ×ˢ K, ‖g x.1 x.2‖ ≤ C
  have i (t) : Integrable (f t) μ := ci μ (h.comp (Continuous.prodMk_right t))
  refine (hasDerivAt_integral_of_dominated_loc_of_deriv_le (F':=g) (bound:=fun _ => C) (Metric.closedBall_mem_nhds t one_pos) (.of_forall fun t => (i t).1) (i t) (ci μ (h'.comp (Continuous.prodMk_right t))).1 ?_ (ci μ continuous_const) (.of_forall fun x t _ => d t x)).2
  --> ⊢ ∀ᵐ (a : α) ∂μ, ∀ x ∈ Metric.closedBall t 1, ‖g x a‖ ≤ C
  rw [← e]; /-> ⊢ ∀ᵐ (a : α) ∂μ.restrict K, ∀ x ∈ Metric.closedBall t 1, ‖g x a‖ ≤ C -/ filter_upwards [ae_restrict_mem k.measurableSet] with x hx s hs using b (s,x) ⟨hs,hx⟩
lemma iadd {f g : α → ℝ} (h : Continuous f) (k : Continuous g) : ∫ x, f x+g x ∂μ = ∫ x, f x ∂μ+∫ x, g x ∂μ := integral_add (ci μ h) (ci μ k)
lemma isub {f g : α → ℝ} (h : Continuous f) (k : Continuous g) : ∫ x, f x-g x ∂μ = ∫ x, f x ∂μ-∫ x, g x ∂μ := integral_sub (ci μ h) (ci μ k)
lemma vari (m : 0<μ.real univ) {f : α → ℝ} (h : Continuous f) (c : ℝ) {M} (e : M=(∫ x, f x ∂μ)/μ.real univ) : ∫ x, (f x-c)^2 ∂μ = ∫ x, (f x-M)^2 ∂μ+μ.real univ*(M-c)^2 := by
  rw [show (fun x => (f x-c)^2) = fun x => (f x-M)^2+(2*(M-c)*f x+(c^2-M^2)) from funext fun x => by ring, iadd,iadd,integral_const_mul,integral_const,← (eq_div_iff m.ne').1 e,smul_eq_mul]
  --> ⊢ ∫ (x : α), (f x - M) ^ 2 ∂μ + (2 * (M - c) * (M * μ.real univ) + μ.real univ * (c ^ 2 - M ^ 2)) = …
  ring
  --> ⊢ Continuous fun x => 2 * (M - c) * f x
  all_goals fun_prop
def Poi (a b D : ℝ) (p : ℝ → ℝ) := ∀ m m' : ℝ → ℝ, (∀ t, HasDerivAt m (m' t) t) → Continuous m' → ∃ c, 0≤∫ t in a..b, p t*(m' t^2-D*(m t-c)^2)
lemma ftc {a b : ℝ} (ab : a≤b) {B F : ℝ → ℝ} (c : ContinuousOn B (Icc a b)) (f : Continuous F) (h : ∀ t ∈ Ioo a b, ∃ d, HasDerivAt B d t ∧ d≤F t) : B b-B a≤∫ t in a..b, F t := by
  choose! d h k using h
  exact intervalIntegral.sub_le_integral_of_hasDeriv_right_of_le ab c (fun t m => (h t m).hasDerivWithinAt) f.integrableOn_Icc k
lemma dc {f g : ℝ → ℝ} (h : ∀ t, HasDerivAt f (g t) t) : Continuous f := continuous_iff_continuousAt.2 fun t => (h t).continuousAt
lemma quad {p y z w : ℝ} (hp : 0<p) (h : z+y^2/p≤w) (u v : ℝ) : z*u^2+y*(2*u*v)≤p*v^2+w*u^2 := by
  have : 0≤(p*v-y*u)^2/p := by positivity
  rw [show (p*v-y*u)^2/p=p*v^2-2*y*u*v+y^2/p*u^2 by fs] at this
  --> this : 0 ≤ p * v ^ 2 - 2 * y * u * v + y ^ 2 / p * u ^ 2
  nlinarith [mul_le_mul_of_nonneg_right h (sq_nonneg u)]
lemma tensor {a b D : ℝ} (ab : a≤b) {p y y' e E : ℝ → ℝ} (P : Poi a b D p) (cp : Continuous p) (cE : Continuous E) (dy : ∀ t, HasDerivAt y (y' t) t)
    (U W : ℝ → α → ℝ) (cU : Continuous ↿U) (cW : Continuous ↿W) (d : ∀ t x, HasDerivAt (U · x) (W t x) t)
    (ha : ∃ c, ∀ x, U a x=c) (hb : 0≤y b ∨ ∃ c, ∀ x, U b x=c)
    (h : ∀ t ∈ Ioo a b, 0<p t ∧ 0≤e t ∧ y' t+y t^2/p t≤e t-D*p t ∧ ∃ c, e t*∫ x, (U t x-c)^2 ∂μ≤E t) :
    ∃ c, 0≤∫ t in a..b, p t*(∫ x, W t x^2 ∂μ-D*∫ x, (U t x-c)^2 ∂μ)+E t := by
  have : IsFiniteMeasure μ := (integrable_const_iff_isFiniteMeasure (one_ne_zero (α:=ℝ))).1 (ci μ continuous_const)
  rcases eq_zero_or_neZero μ with z|z
  --> z : μ = 0
  · use 0
    --> ⊢ 0 ≤ ∫ (t : ℝ) in a..b, p t * (∫ (x : α), W t x ^ 2 ∂μ - D * ∫ (x : α), (U t x - 0) ^ 2 ∂μ) + E t
    simpa [z] using ftc ab (B:=fun _ => 0) continuousOn_const cE fun t m => ⟨0,hasDerivAt_const _ _,by simpa [z] using (h t m).2.2.2⟩
  --> z : NeZero μ
  have m : 0<μ.real univ := measureReal_univ_pos
  obtain ⟨M,hM⟩ : ∃ M : ℝ → ℝ, ∀ t, M t=(∫ x, U t x ∂μ)/μ.real univ := ⟨_,fun _ => rfl⟩
  obtain ⟨N,hN⟩ : ∃ M : ℝ → ℝ, ∀ t, M t=(∫ x, W t x ∂μ)/μ.real univ := ⟨_,fun _ => rfl⟩
  have dM (t) : HasDerivAt M (N t) t := by rw [hN,funext hM]; /-> ⊢ HasDerivAt (fun x => (∫ (x_1 : α), U x x_1 ∂μ) / μ.real univ) ((∫ (x : α), W t x ∂μ) / μ.real univ) t -/ exact (cd μ cU cW d t).div_const _
  have cM := dc dM
  --> cM : Continuous M
  have cN : Continuous N := by rw [funext hN]; /-> ⊢ Continuous fun x => (∫ (x_1 : α), W x x_1 ∂μ) / μ.real univ -/ exact (cc μ cW).div_const _
  obtain ⟨c,hc⟩ := P M N dM cN
  --> c : ℝ;  hc : 0 ≤ ∫ (t : ℝ) in a..b, p t * (N t ^ 2 - D * (M t - c) ^ 2)
  use c
  --> ⊢ 0 ≤ ∫ (t : ℝ) in a..b, p t * (∫ (x : α), W t x ^ 2 ∂μ - D * ∫ (x : α), (U t x - c) ^ 2 ∂μ) + E t
  have dV := cd μ (f:=fun t x => (U t x-M t)^2) (g:=fun t x => 2*(U t x-M t)*(W t x-N t)) (by fun_prop) (by fun_prop) fun t x => (((d t x).sub (dM t)).pow 2).congr_deriv (by simp)
  --> dV : ∀ (t : ℝ), HasDerivAt (fun t => ∫ (x : α), (U t x - M t) ^ 2 ∂μ) (∫ (x : α), 2 * (U t x - M t) * (W t x - N t) ∂μ) t
  have c1 := cc μ (f:=fun t x => W t x^2) (by fun_prop)
  --> c1 : Continuous fun t => ∫ (x : α), W t x ^ 2 ∂μ
  have c2 := cc μ (f:=fun t x => (U t x-c)^2) (by fun_prop)
  --> c2 : Continuous fun t => ∫ (x : α), (U t x - c) ^ 2 ∂μ
  have c3 : Continuous fun t => p t*(∫ x, W t x^2 ∂μ-D*∫ x, (U t x-c)^2 ∂μ)+E t := (cp.mul (c1.sub (c2.const_mul D))).add cE
  have c4 : Continuous fun t => μ.real univ*(p t*(N t^2-D*(M t-c)^2)) := by fun_prop
  have k := ftc ab ((dc dy).mul (dc dV)).continuousOn (c3.sub c4) fun t ht => ⟨_,(dy t).mul (dV t),by
    --> t : ℝ;  ht : t ∈ Ioo a b
    --> ⊢ y' t * ∫ (x : α), (U t x - M t) ^ 2 ∂μ + y t * ∫ (x : α), 2 * (U t x - M t) * (W t x - N t) ∂μ ≤ ((fun t => …) - fun t => μ.real univ * (p t * (N t ^ 2 - D * (M t - c) ^ 2))) t
    obtain ⟨p0,e0,q,k,hk⟩ := h t ht
    --> p0 : 0 < p t;  e0 : 0 ≤ e t;  q : y' t + y t ^ 2 / p t ≤ e t - D * p t;  k : ℝ
    --> hk : e t * ∫ (x : α), (U t x - k) ^ 2 ∂μ ≤ E t
    have u : Continuous (U t) := by fun_prop
    have w : Continuous (W t) := by fun_prop
    have v := vari μ m w 0 (hN t)
    --> v : ∫ (x : α), (W t x - 0) ^ 2 ∂μ = ∫ (x : α), (W t x - N t) ^ 2 ∂μ + μ.real univ * (N t - 0) ^ 2
    simp only [sub_zero] at v
    --> v : ∫ (x : α), W t x ^ 2 ∂μ = ∫ (x : α), (W t x - N t) ^ 2 ∂μ + μ.real univ * N t ^ 2
    rw [vari μ m u k (hM t)] at hk
    --> hk : e t * (∫ (x : α), (U t x - M t) ^ 2 ∂μ + μ.real univ * (M t - k) ^ 2) ≤ E t
    simp only [Pi.sub_apply]
    --> ⊢ y' t * ∫ (x : α), (U t x - M t) ^ 2 ∂μ + y t * ∫ (x : α), 2 * (U t x - M t) * (W t x - N t) ∂μ ≤ p t * (∫ (x : α), W t x ^ 2 ∂μ - D * ∫ (x : α), (U t x - c) ^ 2 ∂μ) + E t - μ.real univ * (p t * (N t ^ 2 - D * (M t - c) ^ 2))
    rw [v,vari μ m u c (hM t)]
    --> ⊢ … ≤ p t * (∫ (x : α), (W t x - N t) ^ 2 ∂μ + μ.real univ * N t ^ 2 - D * (∫ (x : α), (U t x - M t) ^ 2 ∂μ + μ.real univ * (M t - c) ^ 2)) + E t - …
    have := integral_mono (ci μ (by fun_prop)) (ci μ (by fun_prop)) fun x => quad p0 q (U t x-M t) (W t x-N t)
    --> this : ∫ (x : α), y' t * (U t x - M t) ^ 2 + y t * (2 * (U t x - M t) * (W t x - N t)) ∂μ ≤ ∫ (x : α), p t * (W t x - N t) ^ 2 + (e t - D * p t) * (U t x - M t) ^ 2 ∂μ
    rw [iadd,iadd] at this
    --> this : ∫ (x : α), y' t * (U t x - M t) ^ 2 ∂μ + ∫ (x : α), … ∂μ ≤ ∫ (x : α), p t * (W t x - N t) ^ 2 ∂μ + ∫ (x : α), (e t - D * p t) * (U t x - M t) ^ 2 ∂μ
    simp only [integral_const_mul] at this
    --> this : y' t * ∫ (a : α), (U t a - M t) ^ 2 ∂μ + y t * ∫ (a : α), 2 * (U t a - M t) * (W t a - N t) ∂μ ≤ p t * ∫ (a : α), (W t a - N t) ^ 2 ∂μ + (e t - D * p t) * ∫ (a : α), (U t a - M t) ^ 2 ∂μ
    have : 0≤e t*(μ.real univ*(M t-k)^2) := by positivity
    linarith
    --> this : ∫ (x : α), y' t * (U t x - M t) ^ 2 ∂μ + ∫ (x : α), … ∂μ ≤ …
    --> ⊢ Continuous fun x => p t * (W t x - N t) ^ 2
    all_goals fun_prop⟩
  --> k : (y * fun t => ∫ (x : α), (U t x - M t) ^ 2 ∂μ) b - (y * fun t => ∫ (x : α), (U t x - M t) ^ 2 ∂μ) a ≤ ∫ (t : ℝ) in a..b, ((fun t => p t * (∫ (x : α), W t x ^ 2 ∂μ - D * ∫ (x : α), (U t x - c) ^ 2 ∂μ) + E t) - fun t => μ.real univ * (p t * (N t ^ 2 - D * (M t - c) ^ 2))) t
  simp only [Pi.sub_apply,Pi.mul_apply] at k
  --> k : y b * ∫ (x : α), (U b x - M b) ^ 2 ∂μ - y a * ∫ (x : α), (U a x - M a) ^ 2 ∂μ ≤ ∫ (t : ℝ) in a..b, … - …
  rw [intervalIntegral.integral_sub (c3.intervalIntegrable _ _) (c4.intervalIntegrable _ _),intervalIntegral.integral_const_mul] at k
  --> k : … ≤ (∫ (x : ℝ) in a..b, p x * (∫ (x_1 : α), W x x_1 ^ 2 ∂μ - D * ∫ (x_1 : α), (U x x_1 - c) ^ 2 ∂μ) + E x) - μ.real univ * ∫ (x : ℝ) in a..b, p x * (N x ^ 2 - D * (M x - c) ^ 2)
  have z (t) : (∃ c, ∀ x, U t x=c) → ∫ x, (U t x-M t)^2 ∂μ=0 := by
    rintro ⟨c,h⟩; simp [hM,h,m.ne']
  have : 0≤y b*∫ x, (U b x-M b)^2 ∂μ := by
    rcases hb with h|h
    --> h : 0 ≤ y b
    · positivity
    --> h : ∃ c, ∀ (x : α), U b x = c
    · simp [z b h]
  rw [z a ha] at k
  --> k : … - y a * 0 ≤ …
  linarith [mul_nonneg m.le hc]
end
lemma node {a b D s : ℝ} (as : a≤ s) (sb : s≤b) {p y y' g g' : ℝ → ℝ} (cp : Continuous p) (dy : ∀ t, HasDerivAt y (y' t) t) (dg : ∀ t, HasDerivAt g (g' t) t) (g0 : g s=0) (g1 : g' s≠0) (gn : ∀ t ∈ Icc a b, t≠s → g t≠0) (ha : y a=0) (hb : 0≤y b/g b)
    (h : ∀ t ∈ Ioo a b, g t≠0 → 0<p t ∧ (y' t*g t-y t*g' t)/g t^2+(y t/g t)^2/p t≤ -D*p t) : Poi a b D p := by
  intro m n d cn
  --> m n : ℝ → ℝ;  d : ∀ (t : ℝ), HasDerivAt m (n t) t;  cn : Continuous n
  --> ⊢ ∃ c, 0 ≤ ∫ (t : ℝ) in a..b, p t * (n t ^ 2 - D * (m t - c) ^ 2)
  use m s
  --> ⊢ 0 ≤ ∫ (t : ℝ) in a..b, p t * (n t ^ 2 - D * (m t - m s) ^ 2)
  have cm := dc d
  --> cm : Continuous m
  let B := fun t => y t/g t*(m t-m s)^2
  have dB (t) (z : g t≠0) : HasDerivAt B ((y' t*g t-y t*g' t)/g t^2*(m t-m s)^2+y t/g t*(2*(m t-m s)*n t)) t :=
    (((dy t).div (dg t) z).mul (((d t).sub_const _).pow 2)).congr_deriv (by simp)
  have cB : ContinuousOn B (Icc a b) := by
    intro t ht
    --> t : ℝ;  ht : t ∈ Icc a b  ⊢ ContinuousWithinAt B (Icc a b) t
    apply ContinuousAt.continuousWithinAt
    --> ⊢ ContinuousAt B t
    by_cases e : t=s
    swap; /-> e : ¬t = s -/ exact (dB t (gn t ht e)).continuousAt
    --> e : t = s
    have : B=fun t => y t*(m t-m s)*dslope m s t/dslope g s t := by
      ext t; by_cases e : t=s
      --> ht : t✝ ∈ Icc a b;  e✝ : t✝ = s  ⊢ B t = y t * (m t - m s) * dslope m s t / dslope g s t
      · simp [B,e]
      --> ht : t✝ ∈ Icc a b;  e✝ : t✝ = s;  e : ¬t = s  ⊢ B t = y t * (m t - m s) * dslope m s t / dslope g s t
      have := sub_ne_zero.2 e
      --> this : t - s ≠ 0
      simp only [B,dslope_of_ne _ e,slope_def_field,g0,sub_zero]; /-> ⊢ y t / g t * (m t - m s) ^ 2 = y t * (m t - m s) * ((m t - m s) / (t - s)) / (g t / (t - s)) -/ fs
    rw [this,e]
    --> ⊢ ContinuousAt (fun t => y t * (m t - m s) * dslope m s t / dslope g s t) s
    exact (((dy s).continuousAt.mul ((d s).sub_const _).continuousAt).mul (continuousAt_dslope_same.2 (d s).differentiableAt)).div (continuousAt_dslope_same.2 (dg s).differentiableAt) (by simpa [(dg s).deriv])
  have cF : Continuous fun t => p t*(n t^2-D*(m t-m s)^2) := by fun_prop
  have k (t) (ht : t∈Ioo a b) (e : t≠s) : ∃ d, HasDerivAt B d t ∧ d≤p t*(n t^2-D*(m t-m s)^2) := by
    have z := gn t (Ioo_subset_Icc_self ht) e
    --> z : g t ≠ 0
    exact ⟨_,dB t z,(quad (h t ht z).1 (h t ht z).2 _ _).trans_eq (by ring)⟩
  have k1 := ftc as (cB.mono (Icc_subset_Icc_right sb)) cF fun t h => k t ⟨h.1,h.2.trans_le sb⟩ h.2.ne
  --> k1 : B s - B a ≤ ∫ (t : ℝ) in a..s, p t * (n t ^ 2 - D * (m t - m s) ^ 2)
  have k2 := ftc sb (cB.mono (Icc_subset_Icc_left as)) cF fun t h => k t ⟨as.trans_lt h.1,h.2⟩ h.1.ne'
  --> k2 : B b - B s ≤ ∫ (t : ℝ) in s..b, p t * (n t ^ 2 - D * (m t - m s) ^ 2)
  rw [← intervalIntegral.integral_add_adjacent_intervals (cF.intervalIntegrable a s) (cF.intervalIntegrable s b)]
  --> ⊢ 0 ≤ (∫ (x : ℝ) in a..s, p x * (n x ^ 2 - D * (m x - m s) ^ 2)) + ∫ (x : ℝ) in s..b, p x * (n x ^ 2 - D * (m x - m s) ^ 2)
  have : B a=0 := by simp [B,ha]
  have : 0≤B b := mul_nonneg hb (sq_nonneg _)
  linarith
def mI (a b : ℝ) : Measure ℝ := volume.restrict (Icc a b)
instance cptI (a b) : Cpt (mI a b) := { toIsLocallyFiniteMeasure := by unfold mI; /-> ⊢ IsLocallyFiniteMeasure (volume.restrict (Icc a b)) -/ infer_instance
                                        ex := ⟨Icc a b,isCompact_Icc,by simp [mI]⟩ }
lemma mIe {a b} (h : a≤b) (f : ℝ → ℝ) : ∫ x, f x ∂mI a b=∫ x in a..b, f x := by rw [mI,integral_Icc_eq_integral_Ioc,intervalIntegral.integral_of_le h]
lemma wirt {f g : ℝ → ℝ} (d : ∀ t, HasDerivAt f (g t) t) (cg : Continuous g) (e : f π=f (-π)) : ∃ c, ∫ x, (f x-c)^2 ∂mI (-π) π≤∫ x, g x^2 ∂mI (-π) π := by
  have ab : -π<π := by linarith [pi_pos]
  have cf := dc d
  --> cf : Continuous f
  obtain ⟨c,hc⟩ : ∃ c, ∫ x in -π..π, f x-c=0 := ⟨(∫ x in -π..π, f x)/(2*π),by
    --> ⊢ ∫ (x : ℝ) in -π..π, f x - (∫ (x : ℝ) in -π..π, f x) / (2 * π) = 0
    rw [intervalIntegral.integral_sub (cf.intervalIntegrable _ _) (by simp)]; simp; /-> ⊢ (∫ (x : ℝ) in -π..π, f x) - ((π + π) * ∫ (x : ℝ) in -π..π, f x) / (2 * π) = 0 -/ fs⟩
  use c
  --> ⊢ ∫ (x : ℝ), (f x - c) ^ 2 ∂mI (-π) π ≤ ∫ (x : ℝ), g x ^ 2 ∂mI (-π) π
  have P (f : ℝ → ℝ) (c : Continuous f) := hasSum_sq_fourierCoeffOn (f:=fun x => (f x:ℂ)) ab ((memLp_two_iff_integrable_sq_norm (Continuous.aestronglyMeasurable (by fun_prop))).2 (Continuous.integrableOn_Ioc (by fun_prop)))
  --> P : ∀ (f : ℝ → ℝ), Continuous f → HasSum (fun i => ‖fourierCoeffOn ab (fun x => ↑(f x)) i‖ ^ 2) ((π - -π)⁻¹ • ∫ (x : ℝ) in -π..π, ‖↑(f x)‖ ^ 2)
  have := hasSum_le (fun n => ?_) (P (fun x => f x-c) (by fun_prop)) (P g cg)
  --> this : (π - -π)⁻¹ • ∫ (x : ℝ) in -π..π, ‖↑(f x - c)‖ ^ 2 ≤ (π - -π)⁻¹ • ∫ (x : ℝ) in -π..π, ‖↑(g x)‖ ^ 2
  · simp only [Complex.norm_real,norm_eq_abs,sq_abs,smul_eq_mul] at this
    --> this : (π - -π)⁻¹ * ∫ (x : ℝ) in -π..π, (f x - c) ^ 2 ≤ (π - -π)⁻¹ * ∫ (x : ℝ) in -π..π, g x ^ 2
    rw [mIe ab.le,mIe ab.le]; /-> ⊢ ∫ (x : ℝ) in -π..π, (f x - c) ^ 2 ≤ ∫ (x : ℝ) in -π..π, g x ^ 2 -/ exact le_of_mul_le_mul_left this (inv_pos.2 (by linarith))
  --> n : ℤ
  --> ⊢ ‖fourierCoeffOn ab (fun x => ↑(f x - c)) n‖ ^ 2 ≤ ‖fourierCoeffOn ab (fun x => ↑(g x)) n‖ ^ 2
  gcongr
  --> ⊢ ‖fourierCoeffOn ab (fun x => ↑(f x - c)) n‖ ≤ ‖fourierCoeffOn ab (fun x => ↑(g x)) n‖
  by_cases h : n=0
  --> h : n = 0
  · rw [h,fourierCoeffOn_eq_integral]
    --> ⊢ ‖(1 / (π - -π)) • ∫ (x : ℝ) in -π..π, (fourier (-0)) ↑x • ↑(f x - c)‖ ≤ ‖fourierCoeffOn ab (fun x => ↑(g x)) 0‖
    simp only [neg_zero,fourier_zero,one_smul,intervalIntegral.integral_ofReal,hc]; /-> ⊢ ‖(1 / (π - -π)) • ↑0‖ ≤ ‖fourierCoeffOn ab (fun x => ↑(g x)) 0‖ -/ simp
  --> h : ¬n = 0
  rw [fourierCoeffOn_of_hasDerivAt ab h (fun x _ => ((d x).sub_const c).ofReal_comp) (Continuous.intervalIntegrable (by fun_prop) _ _)]
  --> ⊢ ‖1 / (-2 * ↑π * Complex.I * ↑n) * ((fourier (-n)) ↑(-π) * (↑(f π - c) - ↑(f (-π) - c)) - (↑π - ↑(-π)) * …)‖ ≤ ‖fourierCoeffOn ab (fun x => ↑(g x)) n‖
  simp only [e,sub_self,mul_zero,zero_sub,Complex.ofReal_neg,sub_neg_eq_add,← two_mul,norm_mul,norm_neg,norm_div,Complex.norm_real,Complex.norm_I,norm_one,Complex.norm_intCast,Complex.norm_ofNat,norm_of_nonneg pi_pos.le]
  --> ⊢ 1 / (2 * π * 1 * |↑n|) * (2 * π * …) ≤ ‖fourierCoeffOn ab (fun x => ↑(g x)) n‖
  rw [← mul_assoc]; apply mul_le_of_le_one_left (norm_nonneg _)
  --> ⊢ 1 / (2 * π * 1 * |↑n|) * (2 * π) ≤ 1
  have : (1:ℝ)≤|(n:ℝ)| := by exact_mod_cast Int.one_le_abs h
  field_simp; /-> ⊢ 1 ≤ |↑n| -/ exact this
def om (t s : ℝ) : Space := cos t • ev 0+(sin t*cos s) • ev 1+(sin t*sin s) • ev 2
@[fun_prop] lemma omc : Continuous fun p : ℝ × ℝ => om p.1 p.2 := by unfold om; fun_prop
def mT := (mI 0 π).withDensity fun t => .ofReal (sin t)
instance finT : IsFiniteMeasure mT := isFiniteMeasure_withDensity_ofReal (ci _ continuous_sin).2
def nu := mT.prod (mI (-π) π)
instance cptN : Cpt nu where
  toIsLocallyFiniteMeasure := by unfold nu; /-> ⊢ IsLocallyFiniteMeasure (mT.prod (mI (-π) π)) -/ infer_instance
  ex := ⟨Icc 0 π ×ˢ Icc (-π) π,isCompact_Icc.prod isCompact_Icc,by rw [nu,← Measure.prod_restrict]; /-> ⊢ (mT.restrict (Icc 0 π)).prod ((mI (-π) π).restrict (Icc (-π) π)) = mT.prod (mI (-π) π) -/ simp [mT,mI,restrict_withDensity]⟩
lemma nue {f : ℝ × ℝ → ℝ} (c : Continuous f) : ∫ x, f x ∂nu=∫ t in (0:ℝ)..π, sin t*∫ s, f (t,s) ∂mI (-π) π := by
  refine (integral_prod _ (ci nu c)).trans ?_
  --> ⊢ ∫ (x : ℝ), ∫ (y : ℝ), f (x, y) ∂mI (-π) π ∂mT = ∫ (t : ℝ) in 0..π, sin t * ∫ (s : ℝ), f (t, s) ∂mI (-π) π
  rw [mT,integral_withDensity_eq_integral_toReal_smul (by fun_prop) (by simp),← mIe pi_pos.le]
  --> ⊢ ∫ (x : ℝ), (ENNReal.ofReal (sin x)).toReal • ∫ (y : ℝ), f (x, y) ∂mI (-π) π ∂mI 0 π = ∫ (x : ℝ), sin x * ∫ (s : ℝ), f (x, s) ∂mI (-π) π ∂mI 0 π
  exact setIntegral_congr_fun measurableSet_Icc fun t h => by simp [sin_nonneg_of_mem_Icc h]
lemma sphP {u : Space → ℝ} {L : Space → Space →L[ℝ] ℝ} (d : ∀ x, HasFDerivAt u (L x) x) (cL : Continuous L) : ∃ c, 2*∫ w, (u (om w.1 w.2)-c)^2 ∂nu ≤ ∫ w, (∑ k, L (om w.1 w.2) (ev k)^2)-L (om w.1 w.2) (om w.1 w.2)^2 ∂nu := by
  have cu : Continuous u := continuous_iff_continuousAt.2 fun x => (d x).continuousAt
  let W := fun t s => L (om t s) ((-sin t) • ev 0+(cos t*cos s) • ev 1+(cos t*sin s) • ev 2)
  let V := fun t s => L (om t s) ((-sin s) • ev 1+cos s • ev 2)
  have P : Poi 0 π 2 sin := by
    refine node (s:=π/2) (by positivity) (by linarith [pi_pos]) continuous_sin (fun t => ((hasDerivAt_sin t).pow 2).neg) hasDerivAt_cos (by simp) (by simp) (fun t h n z => n (injOn_cos h ⟨by positivity,by linarith [pi_pos]⟩ (by simpa))) (by simp) (by simp) fun t h z => ?_
    --> t : ℝ;  h : t ∈ Ioo 0 π;  z : cos t ≠ 0
    --> ⊢ 0 < sin t ∧ (-(↑2 * sin t ^ (2 - 1) * cos t) * cos t - (-sin ^ 2) t * -sin t) / cos t ^ 2 + ((-sin ^ 2) t / cos t) ^ 2 / sin t ≤ -2 * sin t
    have := sin_pos_of_mem_Ioo h
    --> this : 0 < sin t
    refine ⟨this,le_of_eq ?_⟩; simp; /-> ⊢ (-(2 * sin t * cos t * cos t) - sin t ^ 2 * sin t) / cos t ^ 2 + (-sin t ^ 2 / cos t) ^ 2 / sin t = -(2 * sin t) -/ fs
  obtain ⟨c,h⟩ := tensor (mI (-π) π) pi_pos.le (e:=fun t => 1/sin t) (E:=fun t => sin t*∫ s, V t s^2 ∂mI (-π) π) P continuous_sin (continuous_sin.mul (cc _ (by fun_prop))) hasDerivAt_cos (fun t s => u (om t s)) W (by fun_prop) (by fun_prop)
    (fun t s => (d _).comp_hasDerivAt t ((((hasDerivAt_cos t).smul_const _).add (((hasDerivAt_sin t).mul_const _).smul_const _)).add (((hasDerivAt_sin t).mul_const _).smul_const _))) (by simp [om]) (.inr (by simp [om])) (fun t h => by
      --> t : ℝ;  h : t ∈ Ioo 0 π
      --> ⊢ 0 < sin t ∧ 0 ≤ 1 / sin t ∧ -sin t + cos t ^ 2 / sin t ≤ 1 / sin t - 2 * sin t ∧ ∃ c, 1 / sin t * ∫ (x : ℝ), (u (om t x) - c) ^ 2 ∂mI (-π) π ≤ sin t * ∫ (s : ℝ), V t s ^ 2 ∂mI (-π) π
      have := sin_pos_of_mem_Ioo h
      --> this : 0 < sin t
      refine ⟨this,by positivity,by rw [cos_sq']; apply le_of_eq; fs,?_⟩
      --> ⊢ ∃ c, 1 / sin t * ∫ (x : ℝ), (u (om t x) - c) ^ 2 ∂mI (-π) π ≤ sin t * ∫ (s : ℝ), V t s ^ 2 ∂mI (-π) π
      obtain ⟨c,h⟩ := wirt (f:=fun s => u (om t s)) (g:=fun s => sin t*V t s) (fun s => ((d (om t s)).comp_hasDerivAt s (((((hasDerivAt_cos s).const_mul (sin t)).smul_const (ev 1)).const_add (cos t • ev 0)).add (((hasDerivAt_sin s).const_mul (sin t)).smul_const (ev 2)))).congr_deriv (by simp [V]; ring)) (by fun_prop) (by simp [om])
      --> c : ℝ;  h : ∫ (x : ℝ), (u (om t x) - c) ^ 2 ∂mI (-π) π ≤ ∫ (x : ℝ), (sin t * V t x) ^ 2 ∂mI (-π) π
      simp only [mul_pow,integral_const_mul] at h
      --> h : ∫ (x : ℝ), (u (om t x) - c) ^ 2 ∂mI (-π) π ≤ sin t ^ 2 * ∫ (a : ℝ), V t a ^ 2 ∂mI (-π) π
      exact ⟨c,(mul_le_mul_of_nonneg_left h (by positivity)).trans_eq (by fs)⟩)
  --> c : ℝ
  --> h : 0 ≤ ∫ (t : ℝ) in 0..π, sin t * (∫ (x : ℝ), W t x ^ 2 ∂mI (-π) π - 2 * ∫ (x : ℝ), (u (om t x) - c) ^ 2 ∂mI (-π) π) + sin t * ∫ (s : ℝ), V t s ^ 2 ∂mI (-π) π
  use c
  --> ⊢ 2 * ∫ (w : ℝ × ℝ), (u (om w.1 w.2) - c) ^ 2 ∂nu ≤ ∫ (w : ℝ × ℝ), ∑ k, (L (om w.1 w.2)) (ev k) ^ 2 - (L (om w.1 w.2)) (om w.1 w.2) ^ 2 ∂nu
  rw [← sub_nonneg,← integral_const_mul,← isub _ (by fun_prop) (by fun_prop),nue (by fun_prop)]
  --> ⊢ 0 ≤ ∫ (t : ℝ) in 0..π, sin t * ∫ (s : ℝ), ∑ k, (L (om (t, s).1 (t, s).2)) (ev k) ^ 2 - (L (om (t, s).1 (t, s).2)) (om (t, s).1 (t, s).2) ^ 2 - 2 * (u (om (t, s).1 (t, s).2) - c) ^ 2 ∂mI (-π) π
  refine h.trans_eq (intervalIntegral.integral_congr fun t _ => ?_)
  --> t : ℝ;  x✝ : t ∈ uIcc 0 π
  --> ⊢ sin t * (∫ (x : ℝ), W t x ^ 2 ∂mI (-π) π - 2 * ∫ (x : ℝ), (u (om t x) - c) ^ 2 ∂mI (-π) π) + sin t * ∫ (s : ℝ), V t s ^ 2 ∂mI (-π) π = …
  have k (s) : (∑ k, L (om t s) (ev k)^2)-L (om t s) (om t s)^2=W t s^2+V t s^2 := by
    simp only [W,V]; generalize L (om t s)=l
    --> l : Space →L[ℝ] ℝ
    --> ⊢ ∑ k, l (ev k) ^ 2 - l (om t s) ^ 2 = l (-sin t • ev 0 + (cos t * cos s) • ev 1 + (cos t * sin s) • ev 2) ^ 2 + l (-sin s • ev 1 + cos s • ev 2) ^ 2
    simp only [om,map_add,map_smul,smul_eq_mul,Fin.sum_univ_three]; ring_nf; simp only [cos_sq']; ring
  simp only [k]
  --> ⊢ … = sin t * ∫ (s : ℝ), W t s ^ 2 + V t s ^ 2 - 2 * (u (om t s) - c) ^ 2 ∂mI (-π) π
  rw [isub,iadd,integral_const_mul]; /-> ⊢ … = sin t * (∫ (x : ℝ), W t x ^ 2 ∂mI (-π) π + ∫ (x : ℝ), V t x ^ 2 ∂mI (-π) π - 2 * ∫ (a : ℝ), (u (om t a) - c) ^ 2 ∂mI (-π) π) -/ ring
  --> ⊢ Continuous fun x => W t x ^ 2
  all_goals fun_prop
lemma pol {f : ℝ × ℝ → ENNReal} (m : Measurable f) : ∫⁻ x, f x=∫⁻ r in Ioi (0:ℝ), .ofReal r*∫⁻ t, f (r*cos t,r*sin t) ∂mI (-π) π := by
  rw [← lintegral_comp_polarCoord_symm]
  --> ⊢ ∫⁻ (p : ℝ × ℝ) in polarCoord.target, ENNReal.ofReal p.1 • f (↑polarCoord.symm p) = …
  simp only [polarCoord_target,polarCoord_symm_apply,smul_eq_mul]
  --> ⊢ ∫⁻ (p : ℝ × ℝ) in Ioi 0 ×ˢ Ioo (-π) π, ENNReal.ofReal p.1 * f (p.1 * cos p.2, p.1 * sin p.2) = …
  rw [Measure.volume_eq_prod,← Measure.prod_restrict,lintegral_prod _ (by fun_prop),Measure.restrict_congr_set Ioo_ae_eq_Icc]
  --> ⊢ ∫⁻ (x : ℝ) in Ioi 0, ∫⁻ (y : ℝ) in Icc (-π) π, ENNReal.ofReal (x, y).1 * f ((x, y).1 * cos (x, y).2, (x, y).1 * sin (x, y).2) = …
  simp only [mI,lintegral_const_mul' _ _ ENNReal.ofReal_ne_top]
lemma sphL {f : Space → ENNReal} (m : Measurable f) : ∫⁻ x, f x=∫⁻ r in Ioi (0:ℝ), .ofReal (r^2)*∫⁻ w, f (r • om w.1 w.2) ∂nu := by
  have mp : MeasurePreserving fun p : ℝ × ℝ × ℝ => p.1 • ev 0+p.2.1 • ev 1+p.2.2 • ev 2 := by
    have := (PiLp.volume_preserving_toLp (Fin 3)).comp (((volume_preserving_piFinSuccAbove (fun _ : Fin 3 => ℝ) 0).symm _).comp ((MeasurePreserving.id volume).prod ((volume_preserving_finTwoArrow ℝ).symm _)))
    --> this : MeasurePreserving (WithLp.toLp 2 ∘ ⇑(MeasurableEquiv.piFinSuccAbove (fun x => ℝ) 0).symm ∘ Prod.map id ⇑MeasurableEquiv.finTwoArrow.symm) (volume.prod volume) volume
    refine this.congr (by fun_prop) (.of_forall fun p => ?_)
    --> p : ℝ × ℝ × ℝ
    --> ⊢ (WithLp.toLp 2 ∘ ⇑(MeasurableEquiv.piFinSuccAbove (fun x => ℝ) 0).symm ∘ Prod.map id ⇑MeasurableEquiv.finTwoArrow.symm) p = … p
    ext k; /-> k : Fin 3  ⊢ (… p).ofLp k = (… p).ofLp k -/ fin_cases k <;> simp [Fin.insertNthEquiv] <;> rfl
  let g := fun p : ℝ × ℝ => .ofReal p.2*∫⁻ s, f (p.1 • ev 0+(p.2*cos s) • ev 1+(p.2*sin s) • ev 2) ∂mI (-π) π
  have mg : Measurable g := Measurable.mul (by fun_prop) (Measurable.lintegral_prod_right (by fun_prop))
  have : ∫⁻ x, f x=∫⁻ p, g p := by
    rw [← mp.lintegral_comp m,Measure.volume_eq_prod,lintegral_prod _ (by fun_prop)]
    --> ⊢ ∫⁻ (x : ℝ) (y : ℝ × ℝ), f ((x, y).1 • ev 0 + (x, y).2.1 • ev 1 + (x, y).2.2 • ev 2) = ∫⁻ (p : ℝ × ℝ), g p
    refine .trans (lintegral_congr fun z => ?_) (lintegral_prod _ mg.aemeasurable).symm
    --> z : ℝ
    --> ⊢ ∫⁻ (y : ℝ × ℝ), f ((z, y).1 • ev 0 + (z, y).2.1 • ev 1 + (z, y).2.2 • ev 2) = ∫⁻ (y : ℝ), g (z, y) ∂volume
    rw [pol (by fun_prop)]
    --> ⊢ ∫⁻ (r : ℝ) in Ioi 0, ENNReal.ofReal r * ∫⁻ (t : ℝ), f ((z, r * cos t, r * sin t).1 • ev 0 + (z, r * cos t, r * sin t).2.1 • ev 1 + (z, r * cos t, r * sin t).2.2 • ev 2) ∂mI (-π) π = ∫⁻ (y : ℝ), g (z, y) ∂volume
    exact setLIntegral_eq_of_support_subset fun r h => by simpa using left_ne_zero_of_mul h
  rw [this,pol mg]
  --> ⊢ ∫⁻ (r : ℝ) in Ioi 0, ENNReal.ofReal r * ∫⁻ (t : ℝ), g (r * cos t, r * sin t) ∂mI (-π) π = …
  refine setLIntegral_congr_fun measurableSet_Ioi fun r (h : 0<r) => ?_
  --> r : ℝ;  h : 0 < r
  --> ⊢ ENNReal.ofReal r * ∫⁻ (t : ℝ), g (r * cos t, r * sin t) ∂mI (-π) π = ENNReal.ofReal (r ^ 2) * ∫⁻ (w : ℝ × ℝ), f (r • om w.1 w.2) ∂nu
  rw [sq,ENNReal.ofReal_mul h.le,mul_assoc]; congr 1
  --> ⊢ ∫⁻ (t : ℝ), g (r * cos t, r * sin t) ∂mI (-π) π = ENNReal.ofReal r * ∫⁻ (w : ℝ × ℝ), f (r • om w.1 w.2) ∂nu
  rw [nu,lintegral_prod _ (by unfold om; fun_prop),mT,lintegral_withDensity_eq_lintegral_mul_non_measurable _ (by fun_prop) (by simp),← lintegral_const_mul' _ _ ENNReal.ofReal_ne_top]
  --> ⊢ … = ∫⁻ (a : ℝ), ENNReal.ofReal r * ((fun t => ENNReal.ofReal (sin t)) * fun x => ∫⁻ (y : ℝ), f (r • om (x, y).1 (x, y).2) ∂mI (-π) π) a ∂mI 0 π
  change ∫⁻ t in Icc (-π) π, _ = ∫⁻ t in Icc 0 π, _
  --> ⊢ ∫⁻ (t : ℝ) in Icc (-π) π, g (r * cos t, r * sin t) = ∫⁻ (t : ℝ) in Icc 0 π, ENNReal.ofReal r * … t
  rw [← Ico_union_Icc_eq_Icc (neg_nonpos.2 pi_pos.le) pi_pos.le,lintegral_union measurableSet_Icc (by grind),setLIntegral_eq_zero measurableSet_Ico,zero_add]
  --> ⊢ ∫⁻ (a : ℝ) in Icc 0 π, g (r * cos a, r * sin a) = …
  · refine lintegral_congr fun t => ?_
    --> t : ℝ  ⊢ g (r * cos t, r * sin t) = …
    simp only [g,om,smul_add,smul_smul,ENNReal.ofReal_mul h.le,mul_assoc,Pi.mul_apply]
  --> ⊢ EqOn (fun a => g (r * cos a, r * sin a)) 0 (Ico (-π) 0)
  · intro t k
    --> t : ℝ;  k : t ∈ Ico (-π) 0  ⊢ (fun a => g (r * cos a, r * sin a)) t = 0 t
    simp [g,mul_nonpos_of_nonneg_of_nonpos h.le (sin_nonpos_of_nonpos_of_neg_pi_le k.2.le k.1)]
lemma sphI {f : Space → ℝ} (i : Integrable f) : ∫ x, f x=∫ r in Ioi (0:ℝ), r^2*∫ w, f (r • om w.1 w.2) ∂nu := by
  have m : Measurable fun p : ℝ × ℝ × ℝ => p.1 • om p.2.1 p.2.2 := by unfold om; /-> ⊢ Measurable fun p => p.1 • (cos p.2.1 • ev 0 + (sin p.2.1 * cos p.2.2) • ev 1 + (sin p.2.1 * sin p.2.2) • ev 2) -/ fun_prop
  have e : volume=(((volume.restrict (Ioi (0:ℝ))).withDensity fun r => .ofReal (r^2)).prod nu).map fun p => p.1 • om p.2.1 p.2.2 := by
    refine Measure.ext_of_lintegral _ fun f h => ?_
    --> i : Integrable f✝ volume;  f : Space → ENNReal;  h : Measurable f
    --> ⊢ ∫⁻ (a : Space), f a = ∫⁻ (a : Space), f a ∂…
    rw [sphL h,lintegral_map h m,lintegral_prod _ (by exact (h.comp m).aemeasurable),lintegral_withDensity_eq_lintegral_mul_non_measurable _ (by fun_prop) (by simp)]; /-> ⊢ ∫⁻ (r : ℝ) in Ioi 0, ENNReal.ofReal (r ^ 2) * ∫⁻ (w : ℝ × ℝ), f (r • om w.1 w.2) ∂nu = ∫⁻ (a : ℝ) in Ioi 0, ((fun r => ENNReal.ofReal (r ^ 2)) * fun x => ∫⁻ (y : ℝ × ℝ), f ((x, y).1 • om (x, y).2.1 (x, y).2.2) ∂nu) a -/ rfl
  rw [e] at i ⊢
  --> i : Integrable f (Measure.map (fun p => p.1 • om p.2.1 p.2.2) (((volume.restrict (Ioi 0)).withDensity fun r => ENNReal.ofReal (r ^ 2)).prod nu))
  --> ⊢ ∫ (x : Space), f x ∂Measure.map (fun p => p.1 • om p.2.1 p.2.2) (((volume.restrict (Ioi 0)).withDensity fun r => ENNReal.ofReal (r ^ 2)).prod nu) = …
  rw [integral_map m.aemeasurable i.1,integral_prod _ (by exact i.comp_measurable m),integral_withDensity_eq_integral_toReal_smul (by fun_prop) (by simp)]
  --> ⊢ ∫ (x : ℝ) in Ioi 0, (ENNReal.ofReal (x ^ 2)).toReal • ∫ (y : ℝ × ℝ), f ((x, y).1 • om (x, y).2.1 (x, y).2.2) ∂nu = …
  simp [sq_nonneg]
def Cert (R D : ℝ) (f : ℝ → ℝ) := ∃ (s : ℝ) (k k' l l' : ℝ → ℝ), (∀ t, HasDerivAt k (k' t) t) ∧ (∀ t, HasDerivAt l (l' t) t) ∧ 0≤ s ∧ s≤R ∧ 0≤k R ∧ 0≤l R ∧ ∀ r, 0≤r → r≤R →
  0≤ -((r-s)^2*D*r+(2*k r+r*k' r-2*r*f r*k r)*(r-s)-r*k r+r*k r^2) ∧ 0≤2-D*r^2-(l r+r*l' r-2*r*f r*l r+l r^2)
lemma radial {R D : ℝ} {f f' φ : ℝ → ℝ} (hR : 0<R) (C : Cert R D f) (df : ∀ t, HasDerivAt f (f' t) t) (fR : f R=0) (dφ : ∀ t, HasDerivAt φ (-f t*φ t) t) (p0 : ∀ t, 0<φ t) {u : Space → ℝ} (hu : ContDiff ℝ 1 u) (P : Space) :
    ∃ c, 0≤∫ r in (0:ℝ)..R, ∫ w, r^2*(gr u (P+r • om w.1 w.2)-D*(u (P+r • om w.1 w.2)-c*φ r)^2)-(r^2*(f' r-f r^2)+2*r*f r)*u (P+r • om w.1 w.2)^2 ∂nu ∨ ¬Continuous f' := by
  by_cases cf' : Continuous f'
  swap; /-> cf' : ¬Continuous f' -/ exact ⟨0,.inr cf'⟩
  --> cf' : Continuous f'
  obtain ⟨s,k,k',l,l',dk,dl,s0,sR,kR,lR,h⟩ := C
  --> s : ℝ;  k k' l l' : ℝ → ℝ;  dk : ∀ (t : ℝ), HasDerivAt k (k' t) t
  --> dl : ∀ (t : ℝ), HasDerivAt l (l' t) t;  s0 : 0 ≤ s;  sR : s ≤ R;  kR : 0 ≤ k R;  lR : 0 ≤ l R
  --> h : ∀ (r : ℝ), 0 ≤ r → r ≤ R → 0 ≤ -((r - s) ^ 2 * D * r + (2 * k r + r * k' r - 2 * r * f r * k r) * (r - s) - r * k r + r * k r ^ 2) ∧ 0 ≤ 2 - D * r ^ 2 - (l r + r * l' r - 2 * r * f r * l r + l r ^ 2)
  have cf := dc df; have cφ := dc dφ; have cu := hu.continuous
  --> cf : Continuous f;  cφ : Continuous φ;  cu : Continuous u
  have du := fun x => (hu.differentiable one_ne_zero x).hasFDerivAt
  --> du : ∀ (x : Space), HasFDerivAt u (fderiv ℝ u x) x
  have cL := hu.continuous_fderiv one_ne_zero
  --> cL : Continuous (fderiv ℝ u)
  unfold gr
  --> ⊢ ∃ c, 0 ≤ ∫ (r : ℝ) in 0..R, ∫ (w : ℝ × ℝ), r ^ 2 * (∑ k, (fderiv ℝ u (P + r • om w.1 w.2)) (ev k) ^ 2 - …) - … ∂nu ∨ ¬Continuous f'
  generalize fderiv ℝ u=L at *
  --> L : Space → Space →L[ℝ] ℝ;  du : ∀ (x : Space), HasFDerivAt u (L x) x;  cL : Continuous L
  --> ⊢ ∃ c, 0 ≤ ∫ (r : ℝ) in 0..R, ∫ (w : ℝ × ℝ), r ^ 2 * (∑ k, (L (P + r • om w.1 w.2)) (ev k) ^ 2 - …) - … ∂nu ∨ ¬Continuous f'
  have pn := fun t => (p0 t).ne'
  --> pn : ∀ (t : ℝ), φ t ≠ 0
  have Po : Poi 0 R D fun r => r^2*φ r^2 := by
    refine node s0 sR (by fun_prop) (fun t => ((hasDerivAt_pow 2 t).mul ((dφ t).pow 2)).mul (dk t)) (fun t => (hasDerivAt_id' t).sub_const s) (by simp) (by simp) (fun t _ => sub_ne_zero.2) (by simp) (div_nonneg (by dsimp; positivity) (by linarith)) fun t ⟨a,b⟩ z => ?_
    --> t : ℝ;  x✝ : t ∈ Ioo 0 R;  z : t - s ≠ 0;  a : 0 < t;  b : t < R
    --> ⊢ 0 < t ^ 2 * φ t ^ 2 ∧ (((↑2 * t ^ (2 - 1) * (φ ^ 2) t + t ^ 2 * (↑2 * φ t ^ (2 - 1) * (-f t * φ t))) * k t + ((fun x => x ^ 2) * φ ^ 2) t * k' t) * (t - s) - ((fun x => x ^ 2) * φ ^ 2 * k) t * 1) / (t - s) ^ 2 + (((fun x => x ^ 2) * φ ^ 2 * k) t / (t - s)) ^ 2 / (t ^ 2 * φ t ^ 2) ≤ -D * (t ^ 2 * φ t ^ 2)
    have := p0 t
    --> this : 0 < φ t
    refine ⟨by positivity,sub_nonneg.1 ((mul_nonneg (a:=t*φ t^2/(t-s)^2) (by positivity) (h t a.le b.le).1).trans_eq ?_)⟩
    --> ⊢ t * φ t ^ 2 / (t - s) ^ 2 * -((t - s) ^ 2 * D * t + (2 * k t + t * k' t - 2 * t * f t * k t) * (t - s) - t * k t + t * k t ^ 2) = -D * (t ^ 2 * φ t ^ 2) - (… + …)
    norm_num; /-> ⊢ t * φ t ^ 2 / (t - s) ^ 2 * (-(t * k t ^ 2) + (t * k t - ((t - s) ^ 2 * D * t + …))) = -(D * (t ^ 2 * φ t ^ 2)) - ((((2 * t * φ t ^ 2 + -(t ^ 2 * (2 * φ t * (f t * φ t)))) * k t + t ^ 2 * φ t ^ 2 * k' t) * (t - s) - t ^ 2 * φ t ^ 2 * k t) / (t - s) ^ 2 + (t ^ 2 * φ t ^ 2 * k t / (t - s)) ^ 2 / (t ^ 2 * φ t ^ 2)) -/ fs
  let x := fun (r : ℝ) (w : ℝ × ℝ) => P+r • om w.1 w.2
  have dx (r w) : HasDerivAt (fun r => u (x r w)) (L (x r w) (om w.1 w.2)) r := ((du _).comp_hasDerivAt r (((hasDerivAt_id' r).smul_const (om w.1 w.2)).const_add P)).congr_deriv (by simp [x])
  let T := fun r w => r^2*((∑ k, L (x r w) (ev k)^2)-L (x r w) (om w.1 w.2)^2)
  let W := fun r w => (L (x r w) (om w.1 w.2)+f r*u (x r w))/φ r
  have cW : Continuous fun p : ℝ × ℝ × ℝ => W p.1 p.2 := Continuous.div (by fun_prop) (by fun_prop) fun _ => pn _
  obtain ⟨c,hc⟩ := tensor nu hR.le (e:=fun r => 2*φ r^2) (E:=fun r => ∫ w, T r w ∂nu) Po (by fun_prop) (cc _ (by fun_prop)) (fun t => ((hasDerivAt_id' t).mul ((dφ t).pow 2)).mul (dl t)) (fun r w => u (x r w)/φ r) W (by fun_prop (disch:=simp [pn])) cW
    (fun r w => ((dx r w).div (dφ r) (pn r)).congr_deriv (by have := pn r; simp only [W]; fs)) ⟨u P/φ 0,by simp [x]⟩ (.inl (by dsimp; positivity)) (fun r ⟨a,b⟩ => by
      --> r : ℝ;  x✝ : r ∈ Ioo 0 R;  a : 0 < r;  b : r < R
      --> ⊢ 0 < r ^ 2 * φ r ^ 2 ∧ 0 ≤ 2 * φ r ^ 2 ∧ (1 * (φ ^ 2) r + r * (↑2 * φ r ^ (2 - 1) * (-f r * φ r))) * l r + ((fun x => x) * φ ^ 2) r * l' r + ((fun x => x) * φ ^ 2 * l) r ^ 2 / (r ^ 2 * φ r ^ 2) ≤ 2 * φ r ^ 2 - D * (r ^ 2 * φ r ^ 2) ∧ ∃ c, 2 * φ r ^ 2 * ∫ (x_1 : ℝ × ℝ), (u (x r x_1) / φ r - c) ^ 2 ∂nu ≤ ∫ (w : ℝ × ℝ), T r w ∂nu
      have := p0 r
      --> this : 0 < φ r
      refine ⟨by positivity,by positivity,sub_nonneg.1 ((mul_nonneg (sq_nonneg (φ r)) (h r a.le b.le).2).trans_eq (by norm_num; fs)),?_⟩
      --> ⊢ ∃ c, 2 * φ r ^ 2 * ∫ (x_1 : ℝ × ℝ), (u (x r x_1) / φ r - c) ^ 2 ∂nu ≤ ∫ (w : ℝ × ℝ), T r w ∂nu
      obtain ⟨c,h⟩ := sphP (u:=fun y => u (P+r • y)) (L:=fun y => r • L (P+r • y)) (fun y => ((du _).comp y (((hasFDerivAt_id y).const_smul r).const_add P)).congr_fderiv (by ext; simp)) (by fun_prop)
      --> c : ℝ
      --> h : 2 * ∫ (w : ℝ × ℝ), (u (P + r • om w.1 w.2) - c) ^ 2 ∂nu ≤ ∫ (w : ℝ × ℝ), ∑ k, (r • L (P + r • om w.1 w.2)) (ev k) ^ 2 - (r • L (P + r • om w.1 w.2)) (om w.1 w.2) ^ 2 ∂nu
      use c/φ r
      --> ⊢ 2 * φ r ^ 2 * ∫ (x_1 : ℝ × ℝ), (u (x r x_1) / φ r - c / φ r) ^ 2 ∂nu ≤ ∫ (w : ℝ × ℝ), T r w ∂nu
      rw [← integral_const_mul] at h ⊢
      --> h : ∫ (a : ℝ × ℝ), 2 * (u (P + r • om a.1 a.2) - c) ^ 2 ∂nu ≤ …
      --> ⊢ ∫ (a : ℝ × ℝ), 2 * φ r ^ 2 * (u (x r a) / φ r - c / φ r) ^ 2 ∂nu ≤ ∫ (w : ℝ × ℝ), T r w ∂nu
      refine (le_of_eq ?_).trans (h.trans_eq ?_) <;> congr 1 <;> ext w
      --> w : ℝ × ℝ  ⊢ 2 * φ r ^ 2 * (u (x r w) / φ r - c / φ r) ^ 2 = 2 * (u (P + r • om w.1 w.2) - c) ^ 2
      · simp only [x]; /-> ⊢ 2 * φ r ^ 2 * (u (P + r • om w.1 w.2) / φ r - c / φ r) ^ 2 = 2 * (u (P + r • om w.1 w.2) - c) ^ 2 -/ fs
      --> w : ℝ × ℝ
      --> ⊢ ∑ k, (r • L (P + r • om w.1 w.2)) (ev k) ^ 2 - (r • L (P + r • om w.1 w.2)) (om w.1 w.2) ^ 2 = T r w
      · simp [T,x,Fin.sum_univ_three]; /-> ⊢ (r * (L (P + r • om w.1 w.2)) (ev 0)) ^ 2 + (r * (L (P + r • om w.1 w.2)) (ev 1)) ^ 2 + (r * (L (P + r • om w.1 w.2)) (ev 2)) ^ 2 - (r * (L (P + r • om w.1 w.2)) (om w.1 w.2)) ^ 2 = r ^ 2 * ((L (P + r • om w.1 w.2)) (ev 0) ^ 2 + (L (P + r • om w.1 w.2)) (ev 1) ^ 2 + (L (P + r • om w.1 w.2)) (ev 2) ^ 2 - (L (P + r • om w.1 w.2)) (om w.1 w.2) ^ 2) -/ ring)
  --> c : ℝ
  --> hc : 0 ≤ ∫ (t : ℝ) in 0..R, t ^ 2 * φ t ^ 2 * (∫ (x : ℝ × ℝ), W t x ^ 2 ∂nu - D * ∫ (x_1 : ℝ × ℝ), (u (x t x_1) / φ t - c) ^ 2 ∂nu) + ∫ (w : ℝ × ℝ), T t w ∂nu
  refine ⟨c,.inl ?_⟩
  --> ⊢ 0 ≤ ∫ (r : ℝ) in 0..R, ∫ (w : ℝ × ℝ), r ^ 2 * (∑ k, (L (P + r • om w.1 w.2)) (ev k) ^ 2 - D * (u (P + r • om w.1 w.2) - c * φ r) ^ 2) - (r ^ 2 * (f' r - f r ^ 2) + 2 * r * f r) * u (P + r • om w.1 w.2) ^ 2 ∂nu
  let B := fun r w => (2*r*f r+r^2*f' r)*u (x r w)^2+r^2*f r*(2*u (x r w)*L (x r w) (om w.1 w.2))
  have dB := cd nu (f:=fun r w => r^2*f r*u (x r w)^2) (g:=B) (by fun_prop) (by fun_prop) fun r w => (((hasDerivAt_pow 2 r).mul (df r)).mul ((dx r w).pow 2)).congr_deriv (by simp [B])
  --> dB : ∀ (t : ℝ), HasDerivAt (fun t => ∫ (x_1 : ℝ × ℝ), t ^ 2 * f t * u (x t x_1) ^ 2 ∂nu) (∫ (x : ℝ × ℝ), B t x ∂nu) t
  have iB := (cc nu (f:=B) (by fun_prop)).intervalIntegrable (μ:=volume) 0 R
  --> iB : IntervalIntegrable (fun t => ∫ (x : ℝ × ℝ), B t x ∂nu) volume 0 R
  have z : ∫ r in (0:ℝ)..R, ∫ w, B r w ∂nu=0 := by rw [intervalIntegral.integral_eq_sub_of_hasDerivAt (fun r _ => dB r) iB]; /-> ⊢ ∫ (x_1 : ℝ × ℝ), R ^ 2 * f R * u (x R x_1) ^ 2 ∂nu - ∫ (x_1 : ℝ × ℝ), 0 ^ 2 * f 0 * u (x 0 x_1) ^ 2 ∂nu = 0 -/ simp [fR]
  refine le_of_le_of_eq ?_ (add_eq_left.2 z)
  --> ⊢ 0 ≤ (∫ (r : ℝ) in 0..R, …) + ∫ (r : ℝ) in 0..R, ∫ (w : ℝ × ℝ), B r w ∂nu
  rw [← intervalIntegral.integral_add ((cc nu (by fun_prop)).intervalIntegrable _ _) iB]
  --> ⊢ 0 ≤ ∫ (x : ℝ) in 0..R, ∫ (x_1 : ℝ × ℝ), x ^ 2 * (∑ k, (L (P + x • om x_1.1 x_1.2)) (ev k) ^ 2 - D * (u (P + x • om x_1.1 x_1.2) - c * φ x) ^ 2) - (x ^ 2 * (f' x - f x ^ 2) + 2 * x * f x) * u (P + x • om x_1.1 x_1.2) ^ 2 ∂nu + ∫ (x_1 : ℝ × ℝ), B x x_1 ∂nu
  refine hc.trans_eq (intervalIntegral.integral_congr fun r _ => ?_)
  --> r : ℝ;  x✝ : r ∈ uIcc 0 R
  --> ⊢ r ^ 2 * φ r ^ 2 * (∫ (x : ℝ × ℝ), W r x ^ 2 ∂nu - D * ∫ (x_1 : ℝ × ℝ), (u (x r x_1) / φ r - c) ^ 2 ∂nu) + ∫ (w : ℝ × ℝ), T r w ∂nu = ∫ (x : ℝ × ℝ), r ^ 2 * (∑ k, (L (P + r • om x.1 x.2)) (ev k) ^ 2 - D * (u (P + r • om x.1 x.2) - c * φ r) ^ 2) - (r ^ 2 * (f' r - f r ^ 2) + 2 * r * f r) * u (P + r • om x.1 x.2) ^ 2 ∂nu + ∫ (x : ℝ × ℝ), B r x ∂nu
  beta_reduce
  rw [← integral_const_mul,← isub,← integral_const_mul,← iadd,← iadd]
  --> ⊢ ∫ (x_1 : ℝ × ℝ), r ^ 2 * φ r ^ 2 * (W r x_1 ^ 2 - D * (u (x r x_1) / φ r - c) ^ 2) + T r x_1 ∂nu = ∫ (x : ℝ × ℝ), … + B r x ∂nu
  · congr 1; ext w; have := pn r; simp only [W,T,B,x]; /-> w : ℝ × ℝ;  this : φ r ≠ 0  ⊢ (long) -/ fs
  --> ⊢ Continuous fun x => …
  all_goals (try simp only [W]); fun_prop
lemma ballI {R D : ℝ} {f f' : ℝ → ℝ} (hR : 0<R) (hD : 0≤D) (C : Cert R D f) (df : ∀ t, HasDerivAt f (f' t) t) (cf' : Continuous f') (fR : f R=0) (P : Space) :
    ∃ e : Space → ℝ, Measurable e ∧ HasCompactSupport e ∧ (∃ M, ∀ x, ‖e x‖≤M) ∧ ∫ x, e x^2=1 ∧ ∀ u, ContDiff ℝ 1 u → HasCompactSupport u → ∃ v,
    Has ((Metric.closedBall P R).indicator fun x => gr u x-(f' ‖x-P‖-f ‖x-P‖^2+2*f ‖x-P‖/‖x-P‖+D)*u x^2) v ∧ 0≤v+D*(∫ x, e x*u x)^2 := by
  have cf := dc df
  --> cf : Continuous f
  obtain ⟨φ,dφ,p0⟩ : ∃ φ : ℝ → ℝ, (∀ t, HasDerivAt φ (-f t*φ t) t) ∧ ∀ t, 0<φ t := ⟨fun t => rexp (-∫ s in (0:ℝ)..t, f s),fun t => (cf.integral_hasStrictDerivAt 0 t).hasDerivAt.neg.exp.congr_deriv (mul_comm _ _),fun _ => exp_pos _⟩
  have cφ := dc dφ
  --> cφ : Continuous φ
  set K := Metric.closedBall P R
  --> ⊢ ∃ e, Measurable e ∧ HasCompactSupport e ∧ (∃ M, ∀ (x : Space), ‖e x‖ ≤ M) ∧ ∫ (x : Space), e x ^ 2 = 1 ∧ ∀ (u : Space → ℝ), ContDiff ℝ 1 u → HasCompactSupport u → ∃ v, Has (K.indicator …) v ∧ …
  have k : IsCompact K := isCompact_closedBall _ _
  have I (g : Space → ℝ) (c : Continuous g) : Has (K.indicator g) (∫ x in K, g x) := ⟨(c.continuousOn.integrableOn_compact k).integrable_indicator k.measurableSet,integral_indicator k.measurableSet⟩
  have N := I (fun x => φ ‖x-P‖^2) (by fun_prop)
  --> N : Has (K.indicator fun x => φ ‖x - P‖ ^ 2) (∫ (x : Space) in K, φ ‖x - P‖ ^ 2)
  have n0 : 0<∫ x in K, φ ‖x-P‖^2 := by
    rw [integral_pos_iff_support_of_nonneg (fun x => sq_nonneg _) (ContinuousOn.integrableOn_compact k (by exact ((cφ.comp (continuous_id.sub continuous_const).norm).pow 2).continuousOn))]
    --> ⊢ 0 < (volume.restrict K) (Function.support fun x => φ ‖x - P‖ ^ 2)
    simpa [K,Function.support,(p0 _).ne',-EuclideanSpace.volume_closedBall_fin_three] using Metric.measure_closedBall_pos volume P hR
  generalize ∫ x in K, φ ‖x-P‖^2=n at N n0
  --> n : ℝ;  N : Has (K.indicator fun x => φ ‖x - P‖ ^ 2) n;  n0 : 0 < n
  have ce : Continuous fun x => φ ‖x-P‖/√n := by fun_prop
  refine ⟨K.indicator fun x => φ ‖x-P‖/√n,ce.measurable.indicator k.measurableSet,.intro k fun x h => by simp [h],?_,?_,fun u hu su => ?_⟩
  --> ⊢ ∃ M, ∀ (x : Space), ‖K.indicator (fun x => φ ‖x - P‖ / √n) x‖ ≤ M
  · obtain ⟨M,h⟩ := k.exists_bound_of_continuousOn ce.continuousOn
    --> M : ℝ;  h : ∀ x ∈ K, ‖φ ‖x - P‖ / √n‖ ≤ M
    refine ⟨max M 0,fun x => ?_⟩
    --> x : Space  ⊢ ‖K.indicator (fun x => φ ‖x - P‖ / √n) x‖ ≤ max M 0
    by_cases m : x∈K
    --> m : x ∈ K
    · rw [indicator_of_mem m]; /-> ⊢ ‖φ ‖x - P‖ / √n‖ ≤ max M 0 -/ exact le_max_of_le_left (h x m)
    --> m : x ∉ K
    · simp [m]
  --> ⊢ ∫ (x : Space), K.indicator (fun x => φ ‖x - P‖ / √n) x ^ 2 = 1
  · exact ((N.mul n⁻¹).cg (fun x => by by_cases m : x∈K <;> simp [m,div_pow,n0.le]; ring) (by fs)).2
  --> u : Space → ℝ;  hu : ContDiff ℝ 1 u;  su : HasCompactSupport u
  --> ⊢ ∃ v, … ∧ 0 ≤ v + D * (∫ (x : Space), K.indicator (fun x => φ ‖x - P‖ / √n) x * u x) ^ 2
  have cu := hu.continuous
  --> cu : Continuous u
  have cL := hu.continuous_fderiv one_ne_zero
  --> cL : Continuous (fderiv ℝ u)
  obtain ⟨c,hc⟩ := radial hR C df fR dφ p0 hu P
  --> c : ℝ
  --> hc : 0 ≤ ∫ (r : ℝ) in 0..R, ∫ (w : ℝ × ℝ), r ^ 2 * (gr u (P + r • om w.1 w.2) - D * (u (P + r • om w.1 w.2) - c * φ r) ^ 2) - (r ^ 2 * (f' r - f r ^ 2) + 2 * r * f r) * u (P + r • om w.1 w.2) ^ 2 ∂nu ∨ ¬Continuous f'
  replace hc := hc.resolve_right (not_not.2 cf')
  --> hc : 0 ≤ ∫ (r : ℝ) in 0..R, ∫ (w : ℝ × ℝ), r ^ 2 * (gr u (P + r • om w.1 w.2) - D * (u (P + r • om w.1 w.2) - c * φ r) ^ 2) - (r ^ 2 * (f' r - f r ^ 2) + 2 * r * f r) * u (P + r • om w.1 w.2) ^ 2 ∂nu
  let F := K.indicator fun x => gr u x-(f' ‖x-P‖-f ‖x-P‖^2)*u x^2-D*(u x-c*φ ‖x-P‖)^2-2*f ‖x-P‖*u x*u x/‖x-P‖
  have iF : Integrable F := IntegrableOn.integrable_indicator (Integrable.sub (ContinuousOn.integrableOn_compact k (Continuous.continuousOn (by unfold gr; fun_prop))) (int0 (f:=fun x => 2*f ‖x-P‖*u x*u x) (by fun_prop) su.mul_left P).integrableOn) k.measurableSet
  have F0 : 0≤∫ x, F x := by
    rw [← integral_add_left_eq_self F P,sphI (iF.comp_add_left P)]
    --> ⊢ 0 ≤ ∫ (r : ℝ) in Ioi 0, r ^ 2 * ∫ (w : ℝ × ℝ), F (P + r • om w.1 w.2) ∂nu
    rw [intervalIntegral.integral_of_le hR.le,← Ioi_inter_Iic,← setIntegral_indicator measurableSet_Iic] at hc
    --> hc : 0 ≤ ∫ (x : ℝ) in Ioi 0, (Iic R).indicator (fun x => ∫ (w : ℝ × ℝ), x ^ 2 * (gr u (P + x • om w.1 w.2) - D * (u (P + x • om w.1 w.2) - c * φ x) ^ 2) - (x ^ 2 * (f' x - f x ^ 2) + 2 * x * f x) * u (P + x • om w.1 w.2) ^ 2 ∂nu) x ∂volume
    refine hc.trans_eq (setIntegral_congr_fun measurableSet_Ioi fun r (h : 0<r) => ?_)
    --> r : ℝ;  h : 0 < r
    --> ⊢ (Iic R).indicator (fun x => ∫ (w : ℝ × ℝ), x ^ 2 * (gr u (P + x • om w.1 w.2) - D * (u (P + x • om w.1 w.2) - c * φ x) ^ 2) - (x ^ 2 * (f' x - f x ^ 2) + 2 * x * f x) * u (P + x • om w.1 w.2) ^ 2 ∂nu) r = …
    have o (t s) : ‖r • om t s‖=r := by
      rw [← sq_eq_sq₀ (norm_nonneg _) h.le,nsq]; simp [om,mul_pow,cos_sq']; /-> ⊢ r ^ 2 * (1 - sin t ^ 2) + r ^ 2 * (sin t ^ 2 * (1 - sin s ^ 2)) + r ^ 2 * (sin t ^ 2 * sin s ^ 2) = r ^ 2 -/ ring
    by_cases m : r≤R <;> simp [F,K,indicator,o,m]
    --> m : r ≤ R
    --> ⊢ ∫ (w : ℝ × ℝ), r ^ 2 * (gr u (P + r • om w.1 w.2) - D * (u (P + r • om w.1 w.2) - c * φ r) ^ 2) - (r ^ 2 * (f' r - f r ^ 2) + 2 * r * f r) * u (P + r • om w.1 w.2) ^ 2 ∂nu = r ^ 2 * ∫ (w : ℝ × ℝ), gr u (P + r • om w.1 w.2) - (f' r - f r ^ 2) * u (P + r • om w.1 w.2) ^ 2 - D * (u (P + r • om w.1 w.2) - c * φ r) ^ 2 - 2 * f r * u (P + r • om w.1 w.2) * u (P + r • om w.1 w.2) / r ∂nu
    rw [← integral_const_mul]; congr 1; ext w; /-> w : ℝ × ℝ  ⊢ … = r ^ 2 * (… - …) -/ fs
  have M := I (fun x => φ ‖x-P‖*u x) (by fun_prop)
  --> M : Has (K.indicator fun x => φ ‖x - P‖ * u x) (∫ (x : Space) in K, φ ‖x - P‖ * u x)
  generalize ∫ x in K, φ ‖x-P‖*u x=m at M
  --> m : ℝ;  M : Has (K.indicator fun x => φ ‖x - P‖ * u x) m
  refine ⟨_,(((has iF).sub (M.mul (2*D*c))).add (N.mul (D*c^2))).cg (fun x => by by_cases m : x∈K <;> simp [F,m]; ring) rfl,?_⟩
  --> ⊢ 0 ≤ (∫ (x : Space), F x) - 2 * D * c * m + D * c ^ 2 * n + …
  have : ∫ x, K.indicator (fun x => φ ‖x-P‖/√n) x*u x=m/√n := ((M.mul (√n)⁻¹).cg (fun x => by by_cases m : x∈K <;> simp [m]; ring) (by ring)).2
  rw [this,div_pow,sq_sqrt n0.le]
  --> ⊢ 0 ≤ (∫ (x : Space), F x) - 2 * D * c * m + D * c ^ 2 * n + D * (m ^ 2 / n)
  exact (add_nonneg F0 (show 0≤D*(m-c*n)^2/n by positivity)).trans_eq (by fs)
def Bc {α} [TopologicalSpace α] [MeasurableSpace α] (f : α → ℝ) := Measurable f ∧ HasCompactSupport f ∧ ∃ M, ∀ x, ‖f x‖≤M
lemma Bc.int {f : Cf → ℝ} (h : Bc f) : Integrable f := by
  obtain ⟨m,s,M,b⟩ := h
  --> m : Measurable f;  s : HasCompactSupport f;  M : ℝ;  b : ∀ (x : Cf), ‖f x‖ ≤ M
  exact memLp_one_iff_integrable.1 (s.memLp_of_bound m.aestronglyMeasurable M (.of_forall b))
lemma Bc.mul {f g : Cf → ℝ} (h : Bc f) (k : Bc g) : Integrable fun x => f x*g x := by
  obtain ⟨m,s,M,b⟩ := k
  --> m : Measurable g;  s : HasCompactSupport g;  M : ℝ;  b : ∀ (x : Cf), ‖g x‖ ≤ M
  exact h.int.mul_bdd m.aestronglyMeasurable (.of_forall b)
open Function (update)
lemma slice {f g : Cf → ℝ} (i : Fin 20) (a : Integrable f) (b : Integrable g) (h : ∀ x, ∫ y, f (update x i y)≤∫ y, g (update x i y)) : ∫ x, f x≤∫ x, g x := by
  have k {f : Cf → ℝ} (a : Integrable f) : Has (fun z : Fin 19 → Space => ∫ y, f (i.insertNth y z)) (∫ x, f x) := by
    have := (has a).mp ((volume_preserving_piFinSuccAbove (fun _ => Space) i).symm _)
    --> this : Has (fun x => f ((MeasurableEquiv.piFinSuccAbove (fun x => Space) i).symm x)) (∫ (x : Cf), f x)
    exact ⟨this.1.integral_prod_right,(integral_prod_symm _ this.1).symm.trans this.2⟩
  rw [← (k a).2,← (k b).2]
  --> ⊢ ∫ (x : Fin 19 → Space), (fun z => ∫ (y : Space), f (i.insertNth y z)) x ≤ ∫ (x : Fin 19 → Space), (fun z => ∫ (y : Space), g (i.insertNth y z)) x
  exact integral_mono (k a).1 (k b).1 fun z => by simpa using h (i.insertNth 0 z)
lemma sliceE {f g : Cf → ℝ} (i : Fin 20) (a : Integrable f) (b : Integrable g) (h : ∀ x, ∫ y, f (update x i y)=∫ y, g (update x i y)) : ∫ x, f x=∫ x, g x := le_antisymm (slice i a b fun x => (h x).le) (slice i b a fun x => (h x).ge)
def cof (e : Space → ℝ) (ψ : Cf → ℝ) (i : Fin 20) (x : Cf) := ∫ y, e y*ψ (update x i y)
def prj (e : Space → ℝ) (ψ : Cf → ℝ) (i : Fin 20) (x : Cf) := e (x i)*cof e ψ i x
lemma prju (e ψ i x y) : prj e ψ i (update x i y)=e y*cof e ψ i x := by simp [prj,cof]
lemma pauli {e : Space → ℝ} {ψ : Cf → ℝ} (he : Bc e) (n : ∫ x, e x^2=1) (c : Continuous ψ) (s : HasCompactSupport ψ) (p : Pauli 10 ψ) (N : ∫ x, ψ x^2=1) : (∀ i, Integrable fun x => prj e ψ i x^2) ∧ ∑ i, ∫ x, prj e ψ i x^2≤2 := by
  obtain ⟨m,se,M,b⟩ := he
  --> m : Measurable e;  se : HasCompactSupport e;  M : ℝ;  b : ∀ (x : Space), ‖e x‖ ≤ M
  have ie : Integrable e := memLp_one_iff_integrable.1 (se.memLp_of_bound m.aestronglyMeasurable M (.of_forall b))
  obtain ⟨K,k⟩ := c.bounded_above_of_compact_support s
  --> K : ℝ;  k : ∀ (x : Cf), ‖ψ x‖ ≤ K
  have mψ := c.measurable
  --> mψ : Measurable ψ
  have bψ : Bc ψ := ⟨mψ,s,K,k⟩
  have B (i) : Bc (prj e ψ i) := by
    refine ⟨Measurable.mul (by fun_prop) (StronglyMeasurable.integral_prod_right (f:=fun (x:Cf) y => e y*ψ (update x i y)) (Measurable.stronglyMeasurable (by fun_prop))).measurable,?_,M*∫ y, ‖e y‖*K,fun x => ?_⟩
    --> ⊢ HasCompactSupport (prj e ψ i)
    · refine .intro ((IsCompact.prod s se).image (f:=fun p : Cf × Space => update p.1 i p.2) (by fun_prop)) fun x h => ?_
      --> x : Cf;  h : x ∉ (fun p => update p.1 i p.2) '' tsupport ψ ×ˢ tsupport e  ⊢ prj e ψ i x = 0
      contrapose! h
      --> h : prj e ψ i x ≠ 0  ⊢ x ∈ (fun p => update p.1 i p.2) '' tsupport ψ ×ˢ tsupport e
      obtain ⟨y,hy⟩ : ∃ y, ψ (update x i y)≠0 := by contrapose! h; /-> h : ∀ (y : Space), ψ (update x i y) = 0  ⊢ prj e ψ i x = 0 -/ simp [prj,cof,h]
      exact ⟨(update x i y,x i),⟨subset_tsupport _ hy,subset_tsupport _ (left_ne_zero_of_mul h)⟩,by simp⟩
    --> x : Cf  ⊢ ‖prj e ψ i x‖ ≤ M * ∫ (y : Space), ‖e y‖ * K
    · exact norm_mul_le_of_le (b _) (norm_integral_le_of_norm_le (ie.norm.mul_const K) (.of_forall fun y => norm_mul_le_of_le le_rfl (k _)))
  have I (i) : Integrable fun x => prj e ψ i x^2 := by simpa only [sq] using (B i).mul (B i)
  refine ⟨I,?_⟩
  --> ⊢ ∑ i, ∫ (x : Cf), prj e ψ i x ^ 2 ≤ 2
  have h1 (i) : Has (fun x => prj e ψ i x*ψ x) (∫ x, prj e ψ i x^2) := ⟨(B i).mul bψ,sliceE i ((B i).mul bψ) (I i) fun x => by
    --> i : Fin 20;  x : Fin 20 → Space
    --> ⊢ ∫ (y : Space), prj e ψ i (update x i y) * ψ (update x i y) = ∫ (y : Space), prj e ψ i (update x i y) ^ 2
    simp only [prju,mul_pow,mul_right_comm _ (cof e ψ i x),integral_mul_const,n]; /-> ⊢ (∫ (a : Space), e a * ψ (update x i a)) * cof e ψ i x = 1 * cof e ψ i x ^ 2 -/ simp [cof,sq]⟩
  have h2 (i j : Fin 20) (ne : i≠j) (sp : i.val<10 ↔ j.val<10) : ∫ x, prj e ψ i x*prj e ψ j x=0 := by
    refine (sliceE (g:=fun _ => 0) i ((B i).mul (B j)) (by simp) fun x => ?_).trans (by simp)
    --> x : Fin 20 → Space
    --> ⊢ ∫ (y : Space), prj e ψ i (update x i y) * prj e ψ j (update x i y) = ∫ (y : Space), 0
    let F := fun y z => e y*e z*ψ (update (update x i y) j z)
    have sw := integral_integral_swap (μ:=volume) (ν:=volume) (f:=F) (by exact (ie.mul_prod ie).mul_bdd (c:=K) (g:=fun p : Space × Space => ψ (update (update x i p.1) j p.2)) (Continuous.aestronglyMeasurable (by fun_prop)) (.of_forall fun _ => k _))
    --> sw : ∫ (x : Space) (y : Space), F x y = ∫ (y : Space) (x : Space), F x y
    have an (y z) : F z y= -F y z := by
      have : update (update x i z) j y=update (update x i y) j z ∘ Equiv.swap i j := by
        funext l; simp only [Function.comp,Function.update_apply,Equiv.swap_apply_def]; /-> l : Fin 20  ⊢ (if l = j then y else if l = i then z else x l) = if (if l = i then j else if l = j then i else l) = j then z else if (if l = i then j else if l = j then i else l) = i then y else x (if l = i then j else if l = j then i else l) -/ grind
      simp only [F]; rw [this,p i j ne sp]; /-> ⊢ e z * e y * -ψ (update (update x i y) j z) = -(e y * e z * ψ (update (update x i y) j z)) -/ ring
    have : ∫ y, ∫ z, F z y= -∫ y, ∫ z, F y z := by simp only [← integral_neg]; congr 1; ext y; congr 1; ext z; /-> y z : Space  ⊢ F z y = -F y z -/ exact an y z
    have z : ∫ y, ∫ z, F y z=0 := by linarith
    have this (y) : prj e ψ i (update x i y)*prj e ψ j (update x i y)=(cof e ψ i x*e (x j))*∫ z, F y z := by
      rw [prju]; simp only [prj,cof,F,mul_assoc,integral_const_mul,Function.update_of_ne ne.symm]; /-> ⊢ e y * ((∫ (y : Space), e y * ψ (update x i y)) * (e (x j) * ∫ (y_1 : Space), e y_1 * ψ (update (update x i y) j y_1))) = (∫ (y : Space), e y * ψ (update x i y)) * (e (x j) * (e y * ∫ (a : Space), e a * ψ (update (update x i y) j a))) -/ ring
    simp only [this,integral_const_mul,z]; /-> ⊢ cof e ψ i x * e (x j) * 0 = ∫ (y : Space), 0 -/ simp
  have h3 (S : Finset (Fin 20)) (h : ∀ i∈S, ∀ j∈S, (i.val<10 ↔ j.val<10)) : ∑ i∈S, ∫ x, prj e ψ i x^2≤1 := by
    have H := ((Has.of N one_ne_zero).sub ((Has.sum S h1).mul 2)).add (Has.sum S fun i => Has.sum S fun j => has ((B i).mul (B j)))
    --> H : Has (fun x => ψ x ^ 2 - 2 * ∑ i ∈ S, prj e ψ i x * ψ x + ∑ i ∈ S, ∑ i_1 ∈ S, prj e ψ i x * prj e ψ i_1 x) ((1 - 2 * ∑ i ∈ S, ∫ (x : Cf), prj e ψ i x ^ 2) + ∑ i ∈ S, ∑ i_1 ∈ S, ∫ (x : Cf), prj e ψ i x * prj e ψ i_1 x)
    have d : ∑ i∈S, ∑ j∈S, ∫ x, prj e ψ i x*prj e ψ j x=∑ i∈S, ∫ x, prj e ψ i x^2 := Finset.sum_congr rfl fun i hi => by
      --> i : Fin 20;  hi : i ∈ S
      --> ⊢ ∑ j ∈ S, ∫ (x : Cf), prj e ψ i x * prj e ψ j x = ∫ (x : Cf), prj e ψ i x ^ 2
      rw [Finset.sum_eq_single_of_mem i hi fun j hj n => h2 i j n.symm (h i hi j hj)]; /-> ⊢ ∫ (x : Cf), prj e ψ i x * prj e ψ i x = ∫ (x : Cf), prj e ψ i x ^ 2 -/ simp only [sq]
    have := (H.cg (g:=fun x => (ψ x-∑ i∈S, prj e ψ i x)^2) (fun x => by simp only [← Finset.mul_sum,← Finset.sum_mul]; ring) rfl).2
    --> this : ∫ (x : Cf), (fun x => (ψ x - ∑ i ∈ S, prj e ψ i x) ^ 2) x = (1 - 2 * ∑ i ∈ S, ∫ (x : Cf), prj e ψ i x ^ 2) + ∑ i ∈ S, ∑ i_1 ∈ S, ∫ (x : Cf), prj e ψ i x * prj e ψ i_1 x
    have : 0≤∫ x, (ψ x-∑ i∈S, prj e ψ i x)^2 := by positivity
    linarith
  rw [← Finset.sum_filter_add_sum_filter_not _ fun i : Fin 20 => i.val<10]
  --> ⊢ (∑ x with ↑x < 10, ∫ (x_1 : Cf), prj e ψ x x_1 ^ 2) + ∑ x with ¬↑x < 10, ∫ (x_1 : Cf), prj e ψ x x_1 ^ 2 ≤ 2
  exact (add_le_add (h3 _ (by decide)) (h3 _ (by decide))).trans (by norm_num)
lemma aeinj : ∀ᵐ x : Cf, Function.Injective x := by
  refine ae_all_iff.2 fun i => ae_all_iff.2 fun j => ?_
  --> i j : Fin 20  ⊢ ∀ᵐ (a : Cf), a i = a j → i = j
  by_cases h : i=j
  --> h : i = j
  · simp [h]
  --> h : ¬i = j
  have := Measure.addHaar_submodule (volume : Measure Cf) (LinearMap.eqLocus (LinearMap.proj i : Cf →ₗ[ℝ] Space) (LinearMap.proj j)) fun e => by
    --> e : (LinearMap.proj i).eqLocus (LinearMap.proj j) = ⊤  ⊢ False
    have := Submodule.eq_top_iff'.1 e (Pi.single i (ev 0))
    --> this : Pi.single i (ev 0) ∈ (LinearMap.proj i).eqLocus (LinearMap.proj j)
    simp [Ne.symm h] at this
  --> this : volume ↑((LinearMap.proj i).eqLocus (LinearMap.proj j)) = 0
  exact (measure_eq_zero_iff_ae_notMem.1 this).mono fun x a b => (a b).elim
lemma lower {Z D : Fin 6 → ℝ} {X N} {U : Space → ℝ} {E : ℝ} (cU : Continuous U) (e : Fin 6 → Space → ℝ) (he : ∀ A, Bc (e A)) (n : ∀ A, ∫ x, e A x^2=1) (hD : ∀ A, 0≤D A)
    (ons : ∀ x : Cf, Function.Injective x → ∑ i, U (x i)-E≤(1/2)*∑ i, ∑ j, 1/‖x i-x j‖)
    (one : ∀ u, ContDiff ℝ 1 u → HasCompactSupport u → ∑ A, (-D A/2)*(∫ x, e A x*u x)^2≤∫ x, gr u x/2+U x*u x^2-∑ A, Z A*(u x^2/‖x-X A‖))
    (ψ) (h : (Mol (Pot Z X N)).IsState ψ) : N-E-∑ A, D A≤(Mol (Pot Z X N)).energy ψ := by
  obtain ⟨d,s,p,nn⟩ := h
  --> d : ContDiff ℝ (↑⊤) ψ;  s : HasCompactSupport ψ;  p : (Mol (Pot Z X N)).Allowed ψ
  --> nn : ∫ (x : Fin 20 → Space), ψ x ^ 2 = 1
  replace d : ContDiff ℝ 1 ψ := d.of_le (by simp)
  have c := d.continuous
  --> c : Continuous ψ
  have cL := d.continuous_fderiv one_ne_zero
  --> cL : Continuous (fderiv ℝ ψ)
  have c2 : Continuous fun x => ψ x^2 := by fun_prop
  have s2 : HasCompactSupport fun x => ψ x^2 := s.comp_left (g:=fun t : ℝ => t^2) (by simp)
  have P := fun A => pauli (he A) (n A) c s p nn
  --> P : ∀ (A : Fin 6), (∀ (i : Fin 20), Integrable (fun x => prj (e A) ψ i x ^ 2) volume) ∧ ∑ i, ∫ (x : Cf), prj (e A) ψ i x ^ 2 ≤ 2
  let F := fun (i : Fin 20) (x : Cf) => (∑ k, fderiv ℝ ψ x (Pi.single i (ev k))^2)/2+U (x i)*ψ x^2-∑ A, Z A*(ψ x^2/‖x i-X A‖)
  have iU (i) : Integrable fun x : Cf => U (x i)*ψ x^2 := Continuous.integrable_of_hasCompactSupport (by fun_prop) s2.mul_left
  have iF (i) : Integrable (F i) := (((integrable_finset_sum _ fun k _ => Continuous.integrable_of_hasCompactSupport (by fun_prop) ((s.fderiv_apply ℝ (Pi.single i (ev k))).comp_left (g:=fun t : ℝ => t^2) (by simp))).div_const 2).add (iU i)).sub (integrable_finset_sum _ fun A _ => (int1 c2 s2 i _).const_mul _)
  have k (i) : ∑ A, (-D A/2)*∫ x, prj (e A) ψ i x^2≤∫ x, F i x := by
    have H := Has.sum .univ fun A => (has ((P A).1 i)).mul (-D A/2)
    --> H : Has (fun x => ∑ i_1, -D i_1 / 2 * prj (e i_1) ψ i x ^ 2) (∑ i_1, -D i_1 / 2 * ∫ (x : Cf), prj (e i_1) ψ i x ^ 2)
    rw [← H.2]
    --> ⊢ ∫ (x : Cf), (fun x => ∑ i_1, -D i_1 / 2 * prj (e i_1) ψ i x ^ 2) x ≤ ∫ (x : Cf), F i x
    refine slice i H.1 (iF i) fun x => ?_
    --> x : Fin 20 → Space
    --> ⊢ ∫ (y : Space), ∑ i_1, -D i_1 / 2 * prj (e i_1) ψ i (update x i y) ^ 2 ≤ ∫ (y : Space), F i (update x i y)
    have o := one (fun y => ψ (update x i y)) (d.comp (contDiff_update 1 x i)) (.intro (IsCompact.image s (continuous_apply i)) fun y h => by contrapose! h; /-> y : Space;  h : ψ (update x i y) ≠ 0  ⊢ y ∈ (fun p => p i) '' tsupport ψ -/ exact ⟨_,subset_tsupport _ h,by simp⟩)
    --> o : ∑ A, -D A / 2 * (∫ (x_1 : Space), e A x_1 * ψ (update x i x_1)) ^ 2 ≤ ∫ (x_1 : Space), gr (fun y => ψ (update x i y)) x_1 / 2 + U x_1 * ψ (update x i x_1) ^ 2 - ∑ A, Z A * (ψ (update x i x_1) ^ 2 / ‖x_1 - X A‖)
    have g (y v) : fderiv ℝ (fun y => ψ (update x i y)) y v=fderiv ℝ ψ (update x i y) (Pi.single i v) := by
      erw [((d.differentiable one_ne_zero _).hasFDerivAt.comp y (hasFDerivAt_update x (i:=i) y)).fderiv]
      --> ⊢ (fderiv ℝ ψ (update x i y) ∘SL ContinuousLinearMap.pi (Pi.single i (ContinuousLinearMap.id ℝ Space))) v = …
      simp only [ContinuousLinearMap.comp_apply]; congr 1; funext j; by_cases h : j=i
      --> j : Fin 20;  h : j = i
      --> ⊢ (ContinuousLinearMap.pi (Pi.single i (ContinuousLinearMap.id ℝ Space))) v j = Pi.single i v j
      · subst h; /-> H : Has (fun x => ∑ i, -D i / 2 * prj (e i) ψ j x ^ 2) (∑ i, -D i / 2 * ∫ (x : Cf), prj (e i) ψ j x ^ 2);  o : ∑ A, -D A / 2 * (∫ (x_1 : Space), e A x_1 * ψ (update x j x_1)) ^ 2 ≤ ∫ (x_1 : Space), gr (fun y => ψ (update x j y)) x_1 / 2 + U x_1 * ψ (update x j x_1) ^ 2 - ∑ A, Z A * (ψ (update x j x_1) ^ 2 / ‖x_1 - X A‖)  ⊢ (ContinuousLinearMap.pi (Pi.single j (ContinuousLinearMap.id ℝ Space))) v j = Pi.single j v j -/ simp
      --> j : Fin 20;  h : ¬j = i
      --> ⊢ (ContinuousLinearMap.pi (Pi.single i (ContinuousLinearMap.id ℝ Space))) v j = Pi.single i v j
      · simp [h]
    refine (le_of_eq ?_).trans (o.trans_eq (by simp only [F,gr,g,Function.update_self]))
    --> ⊢ … = ∑ A, -D A / 2 * (∫ (x_1 : Space), e A x_1 * ψ (update x i x_1)) ^ 2
    exact ((Has.sum .univ fun A => (Has.of (n A) one_ne_zero).mul (-D A/2*cof (e A) ψ i x^2)).cg (fun y => by sc A; rw [prju]; ring) (by simp [cof])).2
  have H := ((Has.sum .univ fun i => Has.sum .univ fun j => has (int2 c2 s2 i j)).mul (1/2)).sub (Has.sum .univ fun i => has (iU i))
  --> H : Has (fun x => 1 / 2 * ∑ i, ∑ i_1, ψ x ^ 2 / ‖x i - x i_1‖ - ∑ i, U (x i) * ψ x ^ 2) ((1 / 2 * ∑ i, ∑ i_1, ∫ (x : Cf), ψ x ^ 2 / ‖x i - x i_1‖) - ∑ i, ∫ (x : Cf), U (x i) * ψ x ^ 2)
  have Q := Has.of nn one_ne_zero
  --> Q : Has (fun x => ψ x ^ 2) 1
  have l := integral_mono_ae (Q.mul (-E)).1 H.1 <| aeinj.mono fun x hx => by
    --> x : Cf;  hx : Function.Injective x
    --> ⊢ (fun x => -E * ψ x ^ 2) x ≤ (fun x => 1 / 2 * ∑ i, ∑ i_1, ψ x ^ 2 / ‖x i - x i_1‖ - ∑ i, U (x i) * ψ x ^ 2) x
    have := mul_le_mul_of_nonneg_right (ons x hx) (sq_nonneg (ψ x))
    --> this : (∑ i, U (x i) - E) * ψ x ^ 2 ≤ (1 / 2 * ∑ i, ∑ j, 1 / ‖x i - x j‖) * ψ x ^ 2
    simp only [div_eq_mul_inv,← Finset.mul_sum,← Finset.sum_mul] at this ⊢; /-> this : (∑ i, U (x i) - E) * ψ x ^ 2 ≤ 1 * 2⁻¹ * (1 * ∑ i, ∑ i_1, ‖x i - x i_1‖⁻¹) * ψ x ^ 2  ⊢ -E * ψ x ^ 2 ≤ 1 * 2⁻¹ * (ψ x ^ 2 * ∑ i, ∑ i_1, ‖x i - x i_1‖⁻¹) - (∑ i, U (x i)) * ψ x ^ 2 -/ linarith
  --> l : ∫ (x : Fin 20 → Space), -E * ψ x ^ 2 ≤ ∫ (x : Fin 20 → Space), 1 / 2 * ∑ i, ∑ i_1, ψ x ^ 2 / ‖x i - x i_1‖ - ∑ i, U (x i) * ψ x ^ 2
  rw [(Q.mul _).2,H.2] at l
  --> l : -E * 1 ≤ (1 / 2 * ∑ i, ∑ i_1, ∫ (x : Cf), ψ x ^ 2 / ‖x i - x i_1‖) - ∑ i, ∫ (x : Cf), U (x i) * ψ x ^ 2
  have T := (((Has.sum .univ fun i => has (iF i)).add H).add (Q.mul N)).cg (g:=fun x => kinetic (fun _ => 1) ψ x+Pot Z X N x*ψ x^2) (fun x => by
    --> x : Fin 20 → Space
    --> ⊢ kinetic (fun x => 1) ψ x + Pot Z X N x * ψ x ^ 2 = ∑ i, F i x + (1 / 2 * ∑ i, ∑ i_1, ψ x ^ 2 / ‖x i - x i_1‖ - ∑ i, U (x i) * ψ x ^ 2) + N * ψ x ^ 2
    simp only [F,kinetic,Pot,ev,div_eq_mul_inv,mul_left_comm (Z _),Finset.sum_add_distrib,Finset.sum_sub_distrib,← Finset.mul_sum,← Finset.sum_mul]; ring) rfl
  --> T : Has (fun x => kinetic (fun x => 1) ψ x + Pot Z X N x * ψ x ^ 2) ((∑ i, ∫ (x : Cf), F i x) + ((1 / 2 * ∑ i, ∑ i_1, ∫ (x : Cf), ψ x ^ 2 / ‖x i - x i_1‖) - ∑ i, ∫ (x : Cf), U (x i) * ψ x ^ 2) + N * 1)
  refine le_of_le_of_eq ?_ T.2.symm
  --> ⊢ N - E - ∑ A, D A ≤ (∑ i, ∫ (x : Cf), F i x) + ((1 / 2 * ∑ i, ∑ i_1, ∫ (x : Cf), ψ x ^ 2 / ‖x i - x i_1‖) - ∑ i, ∫ (x : Cf), U (x i) * ψ x ^ 2) + N * 1
  have : -∑ A, D A≤∑ i, ∫ x, F i x := by
    refine le_trans ?_ (Finset.sum_le_sum fun i _ => k i)
    --> ⊢ -∑ A, D A ≤ ∑ i, ∑ A, -D A / 2 * ∫ (x : Cf), prj (e A) ψ i x ^ 2
    rw [Finset.sum_comm,← Finset.sum_neg_distrib]
    --> ⊢ ∑ x, -D x ≤ ∑ y, ∑ x, -D y / 2 * ∫ (x_1 : Cf), prj (e y) ψ x x_1 ^ 2
    refine Finset.sum_le_sum fun A _ => ?_
    --> A : Fin 6;  x✝ : A ∈ Finset.univ  ⊢ -D A ≤ ∑ x, -D A / 2 * ∫ (x_1 : Cf), prj (e A) ψ x x_1 ^ 2
    rw [← Finset.mul_sum]; /-> ⊢ -D A ≤ -D A / 2 * ∑ i, ∫ (x : Cf), prj (e A) ψ i x ^ 2 -/ nlinarith [(P A).2,hD A]
  linarith

lemma upper {V ψ : Cf → ℝ} {n T W b : ℝ} (d : ContDiff ℝ (⊤:ℕ∞) ψ) (p : Pauli 10 ψ) (mV : Measurable V) (hn : Has (fun x => ψ x^2) n) (n0 : 0<n) (hT : Has (kinetic (fun _ => 1) ψ) T) (hW : Has (fun x => V x*ψ x^2) W) (lt : T+W<b*n) : ∃ u, (Mol V).IsState u ∧ (Mol V).energy u<b := by
  obtain ⟨χ,dχ,sχ,χ0,sy⟩ : ∃ χ : Cf → ℝ, ContDiff ℝ (⊤:ℕ∞) χ ∧ HasCompactSupport χ ∧ χ 0=1 ∧ ∀ (σ : Equiv.Perm (Fin 20)) x, χ (x ∘ σ)=χ x := by
    let B : ContDiffBump (0:Space) := default
    refine ⟨fun x => ∏ i, B (x i),contDiff_prod fun i _ => B.contDiff.comp (by fun_prop),.intro (isCompact_univ_pi fun _ => B.hasCompactSupport) fun x h => ?_,?_,fun σ x => Equiv.prod_comp σ fun i => B (x i)⟩
    --> x : Cf;  h : x ∉ univ.pi fun x => tsupport ↑B  ⊢ ∏ i, ↑B (x i) = 0
    · contrapose! h; /-> h : ∏ i, ↑B (x i) ≠ 0  ⊢ x ∈ univ.pi fun x => tsupport ↑B -/ exact fun i _ => subset_tsupport _ (Finset.prod_ne_zero_iff.1 h i (by simp))
    --> ⊢ (fun x => ∏ i, ↑B (x i)) 0 = 1
    · simp [B.one_of_mem_closedBall (Metric.mem_closedBall_self B.rIn_pos.le)]
  have c1 := d.continuous; have c2 := dχ.continuous
  --> c1 : Continuous ψ;  c2 : Continuous χ
  have c3 := d.continuous_fderiv (by simp); have c4 := dχ.continuous_fderiv (by simp)
  --> c3 : Continuous (fderiv ℝ ψ);  c4 : Continuous (fderiv ℝ χ)
  let u := fun (t : ℝ) x => χ (t • x)*ψ x
  have du (t) : ContDiff ℝ (⊤:ℕ∞) (u t) := by fun_prop
  have fu (t x v) : fderiv ℝ (u t) x v=χ (t • x)*fderiv ℝ ψ x v+ψ x*(t*fderiv ℝ χ (t • x) v) := by
    erw [(((dχ.differentiable (by simp) _).hasFDerivAt.comp x ((hasFDerivAt_id x).const_smul t)).mul (d.differentiable (by simp) x).hasFDerivAt).fderiv]; /-> ⊢ ((χ ∘ (t • id)) x • fderiv ℝ ψ x + ψ x • fderiv ℝ χ ((t • id) x) ∘SL (t • ContinuousLinearMap.id ℝ Cf)) v = … -/ simp
  have bd {f : Cf → ℝ} (c : Continuous f) (s : HasCompactSupport f) : ∃ M, ∀ x, f x^2≤M := by
    obtain ⟨M,h⟩ := c.bounded_above_of_compact_support s
    --> M : ℝ;  h : ∀ (x : Cf), ‖f x‖ ≤ M
    exact ⟨M^2,fun x => sq_le_sq.2 ((h x).trans (le_abs_self _))⟩
  obtain ⟨M,hM⟩ := bd c2 sχ
  --> M : ℝ;  hM : ∀ (x : Cf), χ x ^ 2 ≤ M
  choose K hK using fun v => bd (by fun_prop) (sχ.fderiv_apply ℝ v)
  --> K : Cf → ℝ;  hK : ∀ (v x : Cf), (fderiv ℝ χ x) v ^ 2 ≤ K v
  have l {V : Cf → ℝ} (m : Measurable V) (i : Integrable fun x => V x*ψ x^2) : ContinuousAt (fun t => ∫ x, V x*u t x^2) 0 ∧ ∀ t, Integrable fun x => V x*u t x^2 := by
    have a (t) : AEStronglyMeasurable (fun x => V x*u t x^2) volume := (m.mul ((du t).continuous.measurable.pow_const 2)).aestronglyMeasurable
    have b (t x) : ‖V x*u t x^2‖≤M*‖V x*ψ x^2‖ := by
      rw [show V x*u t x^2=χ (t • x)^2*(V x*ψ x^2) by simp only [u]; /-> ⊢ V x * (χ (t • x) * ψ x) ^ 2 = χ (t • x) ^ 2 * (V x * ψ x ^ 2) -/ ring]
      --> ⊢ ‖χ (t • x) ^ 2 * (V x * ψ x ^ 2)‖ ≤ M * ‖V x * ψ x ^ 2‖
      exact norm_mul_le_of_le (by simpa using hM _) le_rfl
    exact ⟨continuousAt_of_dominated (.of_forall a) (.of_forall fun t => .of_forall (b t)) (i.norm.const_mul M) (.of_forall fun x => Continuous.continuousAt (by fun_prop)),fun t => (i.norm.const_mul M).mono' (a t) (.of_forall (b t))⟩
  have ka (t) : AEStronglyMeasurable (kinetic (fun _ => 1) (u t)) volume := Continuous.aestronglyMeasurable (by unfold kinetic; simp only [fu]; /-> t : ℝ  ⊢ Continuous fun x => ∑ x_1, ∑ x_2, (χ (t • x) * (fderiv ℝ ψ x) (Pi.single x_1 (EuclideanSpace.single x_2 1)) + ψ x * (t * (fderiv ℝ χ (t • x)) (Pi.single x_1 (EuclideanSpace.single x_2 1)))) ^ 2 / (2 * 1) -/ fun_prop)
  --> ka : ∀ (t : ℝ), AEStronglyMeasurable (kinetic (fun x => 1) (u t)) volume
  have kb (t : ℝ) (h : t^2<1) (x) : ‖kinetic (fun _ => 1) (u t) x‖≤2*M*kinetic (fun _ => 1) ψ x+(∑ i, ∑ k, K (Pi.single i (ev k)))*ψ x^2 := by
    unfold kinetic
    --> ⊢ ‖∑ i, ∑ k, (fderiv ℝ (u t) x) (Pi.single i (EuclideanSpace.single k 1)) ^ 2 / (2 * (fun x => 1) i)‖ ≤ 2 * M * ∑ i, ∑ k, (fderiv ℝ ψ x) (Pi.single i (EuclideanSpace.single k 1)) ^ 2 / (2 * (fun x => 1) i) + …
    rw [norm_of_nonneg (by positivity)]
    --> ⊢ ∑ i, ∑ k, (fderiv ℝ (u t) x) (Pi.single i (EuclideanSpace.single k 1)) ^ 2 / (2 * (fun x => 1) i) ≤ 2 * M * ∑ i, ∑ k, (fderiv ℝ ψ x) (Pi.single i (EuclideanSpace.single k 1)) ^ 2 / (2 * (fun x => 1) i) + (∑ i, ∑ k, K (Pi.single i (ev k))) * ψ x ^ 2
    simp only [Finset.mul_sum,Finset.sum_mul,← Finset.sum_add_distrib,fu,ev]
    --> ⊢ ∑ x_1, ∑ x_2, (χ (t • x) * (fderiv ℝ ψ x) (Pi.single x_1 (EuclideanSpace.single x_2 1)) + ψ x * (t * (fderiv ℝ χ (t • x)) (Pi.single x_1 (EuclideanSpace.single x_2 1)))) ^ 2 / (2 * 1) ≤ ∑ x_1, ∑ x_2, (2 * M * ((fderiv ℝ ψ x) (Pi.single x_1 (EuclideanSpace.single x_2 1)) ^ 2 / (2 * 1)) + K (Pi.single x_1 (EuclideanSpace.single x_2 1)) * ψ x ^ 2)
    refine Finset.sum_le_sum fun i _ => Finset.sum_le_sum fun k _ => ?_
    --> i : Fin 20;  x✝¹ : i ∈ Finset.univ;  k : Fin 3;  x✝ : k ∈ Finset.univ
    --> ⊢ (χ (t • x) * (fderiv ℝ ψ x) (Pi.single i (EuclideanSpace.single k 1)) + ψ x * (t * (fderiv ℝ χ (t • x)) (Pi.single i (EuclideanSpace.single k 1)))) ^ 2 / (2 * 1) ≤ 2 * M * ((fderiv ℝ ψ x) (Pi.single i (EuclideanSpace.single k 1)) ^ 2 / (2 * 1)) + K (Pi.single i (EuclideanSpace.single k 1)) * ψ x ^ 2
    generalize (Pi.single i (EuclideanSpace.single k 1) : Cf)=v
    --> v : Fin 20 → Space
    --> ⊢ (χ (t • x) * (fderiv ℝ ψ x) v + ψ x * (t * (fderiv ℝ χ (t • x)) v)) ^ 2 / (2 * 1) ≤ 2 * M * ((fderiv ℝ ψ x) v ^ 2 / (2 * 1)) + K v * ψ x ^ 2
    have := (mul_le_of_le_one_left (sq_nonneg _) h.le).trans (hK v (t • x))
    --> this : t ^ 2 * (fderiv ℝ χ (t • x)) v ^ 2 ≤ K v
    linarith [mul_le_mul_of_nonneg_right this (sq_nonneg (ψ x)),mul_le_mul_of_nonneg_right (hM (t • x)) (sq_nonneg (fderiv ℝ ψ x v)),sq_nonneg (χ (t • x)*fderiv ℝ ψ x v-ψ x*(t*fderiv ℝ χ (t • x) v))]
  --> kb : ∀ (t : ℝ), t ^ 2 < 1 → ∀ (x : Fin 20 → Space), ‖kinetic (fun x => 1) (u t) x‖ ≤ 2 * M * kinetic (fun x => 1) ψ x + (∑ i, ∑ k, K (Pi.single i (ev k))) * ψ x ^ 2
  have ki := ((hT.mul (2*M)).add (hn.mul (∑ i, ∑ k, K (Pi.single i (ev k))))).1
  --> ki : Integrable (fun x => 2 * M * kinetic (fun x => 1) ψ x + (∑ i, ∑ k, K (Pi.single i (ev k))) * ψ x ^ 2) volume
  have e1 : ∀ᶠ t : ℝ in nhds 0, t^2<1 := ContinuousAt.eventually_lt (by fun_prop) (by fun_prop) (by simp)
  have lk := continuousAt_of_dominated (.of_forall ka) (e1.mono fun t h => .of_forall (kb t h)) ki (.of_forall fun x => Continuous.continuousAt (by simp only [kinetic,fu]; /-> x : Fin 20 → Space  ⊢ Continuous fun x_1 => ∑ x_2, ∑ x_3, (χ (x_1 • x) * (fderiv ℝ ψ x) (Pi.single x_2 (EuclideanSpace.single x_3 1)) + ψ x * (x_1 * (fderiv ℝ χ (x_1 • x)) (Pi.single x_2 (EuclideanSpace.single x_3 1)))) ^ 2 / (2 * 1) -/ fun_prop))
  --> lk : ContinuousAt (fun x => ∫ (a : Fin 20 → Space), kinetic (fun x => 1) (u x) a ∂volume) 0
  have ln := (l (V:=fun _ => 1) measurable_const (hn.mul 1).1).1
  --> ln : ContinuousAt (fun t => ∫ (x : Cf), 1 * u t x ^ 2) 0
  simp only [one_mul] at ln
  --> ln : ContinuousAt (fun t => ∫ (x : Cf), u t x ^ 2) 0
  have u0 : u 0=ψ := by simp [u,χ0]
  have e2 := (continuousAt_const (y:=(0:ℝ))).eventually_lt ln (by simpa only [u0,hn.2])
  --> e2 : ∀ᶠ (x : ℝ) in nhds 0, 0 < ∫ (x_1 : Cf), u x x_1 ^ 2
  have e3 := (lk.add (l mV hW.1).1).eventually_lt (ln.const_mul b) (by simpa only [Pi.add_apply,u0,hn.2,hT.2,hW.2])
  --> e3 : ∀ᶠ (x : ℝ) in nhds 0, ((fun x => ∫ (a : Fin 20 → Space), kinetic (fun x => 1) (u x) a ∂volume) + fun t => ∫ (x : Cf), V x * u t x ^ 2) x < b * ∫ (x_1 : Cf), u x x_1 ^ 2
  obtain ⟨t,t0,a1,a2,a3⟩ := (e1.and (e2.and e3)).exists_gt
  --> t : ℝ;  t0 : 0 < t;  a1 : t ^ 2 < 1;  a2 : 0 < ∫ (x : Cf), u t x ^ 2
  --> a3 : ((fun x => ∫ (a : Fin 20 → Space), kinetic (fun x => 1) (u x) a ∂volume) + fun t => ∫ (x : Cf), V x * u t x ^ 2) t < b * ∫ (x : Cf), u t x ^ 2
  simp only [Pi.add_apply] at a3
  --> a3 : ∫ (a : Fin 20 → Space), kinetic (fun x => 1) (u t) a ∂volume + ∫ (x : Cf), V x * u t x ^ 2 < b * ∫ (x : Cf), u t x ^ 2
  generalize hm : ∫ x, u t x^2=m at a2 a3
  --> m : ℝ;  hm : ∫ (x : Cf), u t x ^ 2 = m;  a2 : 0 < m
  --> a3 : ∫ (a : Fin 20 → Space), kinetic (fun x => 1) (u t) a ∂volume + ∫ (x : Cf), V x * u t x ^ 2 < b * m
  have q : (√m)⁻¹^2=m⁻¹ := by simp [a2.le]
  generalize (√m)⁻¹=c at q
  --> c : ℝ;  q : c ^ 2 = m⁻¹
  refine ⟨fun x => c*u t x,⟨contDiff_const.mul (du t),((sχ.comp_smul t0.ne').mul_right).mul_left,fun i j a b x => ?_,?_⟩,?_⟩
  --> lt : T + W < b✝ * n;  e3 : ∀ᶠ (x : ℝ) in nhds 0, … < b✝ * ∫ (x_1 : Cf), u x x_1 ^ 2
  --> a3 : ∫ (a : Fin 20 → Space), kinetic (fun x => 1) (u t) a ∂volume + ∫ (x : Cf), V x * u t x ^ 2 < b✝ * m
  --> i j : Fin 20;  a : i ≠ j;  b : ↑i < 10 ↔ ↑j < 10;  x : Fin 20 → Space
  --> ⊢ (fun x => c * u t x) (x ∘ ⇑(Equiv.swap i j)) = -(fun x => c * u t x) x
  · have : χ (t • x ∘ Equiv.swap i j)=χ (t • x) := sy _ (t • x)
    simp only [u,this,p i j a b]; /-> ⊢ c * (χ (t • x) * -ψ x) = -(c * (χ (t • x) * ψ x)) -/ ring
  --> ⊢ ∫ (x : Fin 20 → Space), (fun x => c * u t x) x ^ 2 = 1
  · simp only [mul_pow,integral_const_mul,hm,q]; /-> ⊢ m⁻¹ * m = 1 -/ fs
  --> ⊢ ((Mol V).energy fun x => c * u t x) < b
  refine lt_of_eq_of_lt ((((has (ki.mono' (ka t) (.of_forall (kb t a1)))).add (has ((l mV hW.1).2 t))).mul m⁻¹).cg (fun x => ?_) rfl).2 ((inv_mul_lt_iff₀' a2).2 a3)
  --> x : Fin 20 → Space
  --> ⊢ kinetic (Mol V).mass (fun x => c * u t x) x + (Mol V).potential x * (fun x => c * u t x) x ^ 2 = m⁻¹ * (kinetic (fun x => 1) (u t) x + V x * u t x ^ 2)
  simp only [Mol,kinetic,fderiv_const_mul ((du t).differentiable (by simp) x),ContinuousLinearMap.smul_apply,smul_eq_mul,mul_pow,q,mul_div_assoc,← Finset.mul_sum]; /-> ⊢ m⁻¹ * ∑ i, ∑ i_1, (fderiv ℝ (u t) x) (Pi.single i (EuclideanSpace.single i_1 1)) ^ 2 / (2 * 1) + V x * (m⁻¹ * u t x ^ 2) = m⁻¹ * (∑ x_1, ∑ x_2, (fderiv ℝ (u t) x) (Pi.single x_1 (EuclideanSpace.single x_2 1)) ^ 2 / (2 * 1) + V x * u t x ^ 2) -/ ring
abbrev Pm := Equiv.Perm (Fin 20)
def SG : Subgroup Pm where
  carrier := {σ | ∀ i, (σ i).val<10 ↔ i.val<10}
  one_mem' := fun _ => Iff.rfl
  mul_mem' := fun a b i => (a _).trans (b i)
  inv_mem' := fun {σ} a i => by simpa using (a (σ⁻¹ i)).symm
@[irreducible] def fSG : Fintype SG := Fintype.ofFinite _
attribute [instance] fSG
def sg (σ : SG) : ℝ := ((Equiv.Perm.sign σ.1 : ℤˣ) : ℤ)
lemma sg2 (σ) : sg σ*sg σ=1 := by unfold sg; /-> ⊢ ↑↑(Equiv.Perm.sign ↑σ) * ↑↑(Equiv.Perm.sign ↑σ) = 1 -/ rcases Int.units_eq_one_or (Equiv.Perm.sign σ.1) with h|h <;> simp [h]
def sw (i j : Fin 20) (h : i.val<10 ↔ j.val<10) : SG := ⟨Equiv.swap i j,fun k => by grind⟩
lemma sgw (σ i j h) (n : i≠j) : sg (σ*sw i j h)= -sg σ := by simp [sg,sw,n]
lemma two (σ τ : Pm) (i j) (h : ∀ k, k≠i → k≠j → σ k=τ k) : τ=σ ∨ τ=σ*Equiv.swap i j := by
  have a := σ.injective; have b := τ.injective
  obtain ⟨k,hk⟩ := σ.surjective (τ i)
  obtain ⟨l,hl⟩ := σ.surjective (τ j)
  have : k=i ∨ k=j := by grind
  have : l=i ∨ l=j := by grind
  by_cases e : k=i
  · left; refine Equiv.ext fun m => ?_; grind
  · right; refine Equiv.ext fun m => ?_; simp only [Equiv.Perm.mul_apply]; grind
def SD (f : Fin 20 → Fin 20 → Space → ℝ) (x : Cf) := ∑ σ : SG, sg σ*∏ k, f k (σ.1 k) (x k)
section
variable {φ : Fin 20 → Space → ℝ} (orth : ∀ a b : Fin 20, (a.val<10 ↔ b.val<10) → Has (fun x => φ a x*φ b x) (if a=b then 1 else 0))
include orth
lemma sl1 (i : Fin 20) (g : Fin 20 → Space → ℝ) (w : Space → ℝ) {v : Fin 20 → Fin 20 → ℝ} (h : ∀ a b : Fin 20, (a.val<10 ↔ b.val<10) → Has (fun x => g a x*g b x/w x) (v a b)) : Has (fun x : Cf => (∑ σ : SG, sg σ*(g (σ.1 i) (x i)*∏ l, φ (σ.1 (i.succAbove l)) (x (i.succAbove l))))^2/w (x i)) (∑ σ : SG, v (σ.1 i) (σ.1 i)) := by
  refine (Has.sum .univ fun σ : SG => Has.sum .univ fun τ : SG => (slot1 (n:=19) i (h (σ.1 i) (τ.1 i) ((σ.2 _).trans (τ.2 _).symm)) fun l => orth (σ.1 (i.succAbove l)) (τ.1 (i.succAbove l)) ((σ.2 _).trans (τ.2 _).symm)).mul (sg σ*sg τ)).cg (fun x => ?_) ?_
  --> x : Fin (19 + 1) → Space
  --> ⊢ … = ∑ i_1, ∑ i_2, sg i_1 * sg i_2 * (g (↑i_1 i) (x i) * g (↑i_2 i) (x i) / w (x i) * ∏ l, φ (↑i_1 (i.succAbove l)) (x (i.succAbove l)) * φ (↑i_2 (i.succAbove l)) (x (i.succAbove l)))
  · rw [sq,Finset.sum_mul_sum]; simp only [Finset.sum_div,Finset.prod_mul_distrib]; sc σ; sc τ; /-> σ : ↥SG;  x✝¹ : σ ∈ Finset.univ;  τ : ↥SG;  x✝ : τ ∈ Finset.univ  ⊢ … * (sg τ * (g (↑τ i) (x i) * ∏ l, φ (↑τ (i.succAbove l)) (x (i.succAbove l)))) / w (x i) = sg σ * sg τ * (g (↑σ i) (x i) * g (↑τ i) (x i) / w (x i) * ((∏ x_1, φ (↑σ (i.succAbove x_1)) (x (i.succAbove x_1))) * ∏ x_1, φ (↑τ (i.succAbove x_1)) (x (i.succAbove x_1)))) -/ ring
  --> ⊢ ∑ σ, v (↑σ i) (↑σ i) = ∑ i_1, ∑ i_2, sg i_1 * sg i_2 * (v (↑i_1 i) (↑i_2 i) * ∏ l, if ↑i_1 (i.succAbove l) = ↑i_2 (i.succAbove l) then 1 else 0)
  sc σ
  --> σ : ↥SG;  x✝ : σ ∈ Finset.univ
  --> ⊢ v (↑σ i) (↑σ i) = ∑ i_1, sg σ * sg i_1 * (v (↑σ i) (↑i_1 i) * ∏ l, if ↑σ (i.succAbove l) = ↑i_1 (i.succAbove l) then 1 else 0)
  rw [Fintype.sum_eq_single σ]
  --> ⊢ v (↑σ i) (↑σ i) = sg σ * sg σ * (v (↑σ i) (↑σ i) * ∏ l, if ↑σ (i.succAbove l) = ↑σ (i.succAbove l) then 1 else 0)
  · simp [sg2]
  --> ⊢ ∀ (x : ↥SG), x ≠ σ → sg σ * sg x * (v (↑σ i) (↑x i) * ∏ l, if ↑σ (i.succAbove l) = ↑x (i.succAbove l) then 1 else 0) = 0
  intro τ n
  --> τ : ↥SG;  n : τ ≠ σ
  --> ⊢ sg σ * sg τ * (v (↑σ i) (↑τ i) * ∏ l, if ↑σ (i.succAbove l) = ↑τ (i.succAbove l) then 1 else 0) = 0
  rw [Fintype.prod_boole,if_neg]; /-> ⊢ sg σ * sg τ * (v (↑σ i) (↑τ i) * 0) = 0 -/ simp
  --> ⊢ ¬∀ (i_1 : Fin 19), ↑σ (i.succAbove i_1) = ↑τ (i.succAbove i_1)
  intro h
  --> h : ∀ (i_1 : Fin 19), ↑σ (i.succAbove i_1) = ↑τ (i.succAbove i_1)  ⊢ False
  have := two σ τ i i fun k a _ => by obtain ⟨l,rfl⟩ := Fin.exists_succAbove_eq a; /-> l : Fin 19;  a x✝ : i.succAbove l ≠ i  ⊢ ↑σ (i.succAbove l) = ↑τ (i.succAbove l) -/ exact h l
  --> this : ↑τ = ↑σ ∨ ↑τ = ↑σ * Equiv.swap i i
  simp [n,← Equiv.Perm.one_def] at this
lemma sl2 (i j : Fin 20) {v : Fin 20 → Fin 20 → Fin 20 → Fin 20 → ℝ} (h : ∀ a b c d, Has (fun x : Space × Space => φ a x.1*φ b x.1*(φ c x.2*φ d x.2)/‖x.1-x.2‖) (v a b c d)) : Has (fun x => SD (fun _ => φ) x^2/‖x i-x j‖) (∑ σ : SG, (v (σ.1 i) (σ.1 i) (σ.1 j) (σ.1 j)-if ((σ.1 i).val<10 ↔ (σ.1 j).val<10) then v (σ.1 i) (σ.1 j) (σ.1 j) (σ.1 i) else 0)) := by
  by_cases n : j=i
  --> n : j = i
  · simp [n,Has]
  --> n : ¬j = i
  obtain ⟨m,hm⟩ := Fin.exists_succAbove_eq n
  --> m : Fin 19;  hm : i.succAbove m = j
  refine (Has.sum .univ fun σ : SG => Has.sum .univ fun τ : SG => (slot2 (n:=18) i m (h (σ.1 i) (τ.1 i) (σ.1 j) (τ.1 j)) fun l => orth (σ.1 (i.succAbove (m.succAbove l))) (τ.1 (i.succAbove (m.succAbove l))) ((σ.2 _).trans (τ.2 _).symm)).mul (sg σ*sg τ)).cg (fun x => ?_) ?_
  --> x : Fin (18 + 2) → Space  ⊢ (long)
  · rw [SD,sq,Finset.sum_mul_sum]; simp only [Finset.sum_div,Finset.prod_mul_distrib,Fin.prod_univ_succAbove _ i,Fin.prod_univ_succAbove _ m,hm]; sc σ; sc τ; /-> σ : ↥SG;  x✝¹ : σ ∈ Finset.univ;  τ : ↥SG;  x✝ : τ ∈ Finset.univ  ⊢ (long) -/ ring
  --> ⊢ ∑ σ, … = ∑ i_1, ∑ i_2, sg i_1 * sg i_2 * (v (↑i_1 i) (↑i_2 i) (↑i_1 j) (↑i_2 j) * ∏ l, if ↑i_1 (i.succAbove (m.succAbove l)) = ↑i_2 (i.succAbove (m.succAbove l)) then 1 else 0)
  sc σ
  --> σ : ↥SG;  x✝ : σ ∈ Finset.univ
  --> ⊢ … = ∑ i_1, sg σ * sg i_1 * (v (↑σ i) (↑i_1 i) (↑σ j) (↑i_1 j) * ∏ l, if ↑σ (i.succAbove (m.succAbove l)) = ↑i_1 (i.succAbove (m.succAbove l)) then 1 else 0)
  have z (τ : SG) (a : τ≠σ) (b : τ.1≠σ.1*Equiv.swap i j) : ∏ l, (if σ.1 (i.succAbove (m.succAbove l))=τ.1 (i.succAbove (m.succAbove l)) then (1:ℝ) else 0)=0 := by
    rw [Fintype.prod_boole,if_neg]
    --> ⊢ ¬∀ (i_1 : Fin 18), ↑σ (i.succAbove (m.succAbove i_1)) = ↑τ (i.succAbove (m.succAbove i_1))
    intro h
    --> h : ∀ (i_1 : Fin 18), ↑σ (i.succAbove (m.succAbove i_1)) = ↑τ (i.succAbove (m.succAbove i_1))
    --> ⊢ False
    refine (two σ τ i j fun k a b => ?_).elim (fun h => a (Subtype.ext h)) b
    --> k : Fin 20;  a : k ≠ i;  b : k ≠ j  ⊢ ↑σ k = ↑τ k
    obtain ⟨l,rfl⟩ := Fin.exists_succAbove_eq a
    --> l : Fin 19;  a : i.succAbove l ≠ i;  b : i.succAbove l ≠ j  ⊢ ↑σ (i.succAbove l) = ↑τ (i.succAbove l)
    obtain ⟨l,rfl⟩ := Fin.exists_succAbove_eq (x:=l) (y:=m) (by rintro rfl; /-> hm : i.succAbove l = j;  h : ∀ (i_1 : Fin 18), ↑σ (i.succAbove (l.succAbove i_1)) = ↑τ (i.succAbove (l.succAbove i_1))  ⊢ False -/ exact b hm)
    --> l : Fin 18;  a : i.succAbove (m.succAbove l) ≠ i;  b : i.succAbove (m.succAbove l) ≠ j
    --> ⊢ ↑σ (i.succAbove (m.succAbove l)) = ↑τ (i.succAbove (m.succAbove l))
    exact h l
  simp only [σ.2 i,σ.2 j]
  --> ⊢ (v (↑σ i) (↑σ i) (↑σ j) (↑σ j) - if ↑i < 10 ↔ ↑j < 10 then v (↑σ i) (↑σ j) (↑σ j) (↑σ i) else 0) = …
  by_cases s : i.val<10 ↔ j.val<10
  --> s : ↑i < 10 ↔ ↑j < 10
  · rw [if_pos s,Fintype.sum_eq_add σ (σ*sw i j s) (by simp [sw,Subtype.ext_iff,Ne.symm n]) fun τ h => by rw [z τ h.1 fun e => h.2 (Subtype.ext e)]; simp,sgw _ _ _ _ (Ne.symm n)]
    --> ⊢ v (↑σ i) (↑σ i) (↑σ j) (↑σ j) - v (↑σ i) (↑σ j) (↑σ j) (↑σ i) = sg σ * sg σ * (v (↑σ i) (↑σ i) (↑σ j) (↑σ j) * ∏ l, if ↑σ (i.succAbove (m.succAbove l)) = ↑σ (i.succAbove (m.succAbove l)) then 1 else 0) + sg σ * -sg σ * (v (↑σ i) (↑(σ * sw i j s) i) (↑σ j) (↑(σ * sw i j s) j) * ∏ l, if ↑σ (i.succAbove (m.succAbove l)) = ↑(σ * sw i j s) (i.succAbove (m.succAbove l)) then 1 else 0)
    have this (l) : Equiv.swap i j (i.succAbove (m.succAbove l))=i.succAbove (m.succAbove l) := Equiv.swap_apply_of_ne_of_ne (by simp) (by simp [← hm])
    simp [sg2,sw,this,sub_eq_add_neg]
  --> s : ¬(↑i < 10 ↔ ↑j < 10)
  · rw [if_neg s,Fintype.sum_eq_single σ fun τ h => by rw [z τ h fun e => s (by have := τ.2 j; rw [e] at this; simpa [σ.2 i] using this)]; /-> τ : ↥SG;  h : τ ≠ σ  ⊢ sg σ * sg τ * (v (↑σ i) (↑τ i) (↑σ j) (↑τ j) * 0) = 0 -/ simp]
    --> ⊢ v (↑σ i) (↑σ i) (↑σ j) (↑σ j) - 0 = sg σ * sg σ * (v (↑σ i) (↑σ i) (↑σ j) (↑σ j) * ∏ l, if ↑σ (i.succAbove (m.succAbove l)) = ↑σ (i.succAbove (m.succAbove l)) then 1 else 0)
    simp [sg2]
lemma slater (d : ∀ a, ContDiff ℝ (⊤:ℕ∞) (φ a)) {Z X N b} {t : Fin 3 → Fin 20 → Fin 20 → ℝ} {w : Fin 6 → Fin 20 → Fin 20 → ℝ} {v : Fin 20 → Fin 20 → Fin 20 → Fin 20 → ℝ}
    (ht : ∀ k a b, Has (fun x => fderiv ℝ (φ a) x (ev k)*fderiv ℝ (φ b) x (ev k)) (t k a b))
    (hw : ∀ A a b, Has (fun x => φ a x*φ b x/‖x-X A‖) (w A a b))
    (hv : ∀ a b c d, Has (fun x : Space × Space => φ a x.1*φ b x.1*(φ c x.2*φ d x.2)/‖x.1-x.2‖) (v a b c d))
    (lt : 1/2*(∑ i, ∑ k, t k i i)+(1/2*(∑ i, ∑ j, (v i i j j-if (i.val<10 ↔ j.val<10) then v i j j i else 0))-(∑ i, ∑ A, Z A*w A i i)+N)<b) : ∃ u, (Mol (Pot Z X N)).IsState u ∧ (Mol (Pot Z X N)).energy u<b := by
  have e (i : Fin 20) (x : Cf) : ∑ σ : SG, sg σ*(φ (σ.1 i) (x i)*∏ l, φ (σ.1 (i.succAbove l)) (x (i.succAbove l)))=SD (fun _ => φ) x := by simp only [SD,Fin.prod_univ_succAbove _ i]
  --> e : ∀ (i : Fin 20) (x : Cf), ∑ σ, sg σ * (φ (↑σ i) (x i) * ∏ l, φ (↑σ (i.succAbove l)) (x (i.succAbove l))) = SD (fun x => φ) x
  have hn := sl1 orth 0 φ (fun _ => 1) fun a b s => (orth a b s).cg (fun _ => div_one _) rfl
  --> hn : Has (fun x => (∑ σ, sg σ * (φ (↑σ 0) (x 0) * ∏ l, φ (↑σ (Fin.succAbove 0 l)) (x (Fin.succAbove 0 l)))) ^ 2 / 1) (∑ σ, if ↑σ 0 = ↑σ 0 then 1 else 0)
  simp only [e,div_one,if_true] at hn
  --> hn : Has (fun x => SD (fun x => φ) x ^ 2) (∑ x, 1)
  have h1 := fun i A => sl1 orth i φ _ (fun a b _ => hw A a b)
  --> h1 : ∀ (i : Fin 20) (A : Fin 6), Has (fun x => (∑ σ, sg σ * (φ (↑σ i) (x i) * ∏ l, φ (↑σ (i.succAbove l)) (x (i.succAbove l)))) ^ 2 / ‖x i - X A‖) (∑ σ, w A (↑σ i) (↑σ i))
  simp only [e] at h1
  --> h1 : ∀ (i : Fin 20) (A : Fin 6), Has (fun x => SD (fun x => φ) x ^ 2 / ‖x i - X A‖) (∑ σ, w A (↑σ i) (↑σ i))
  have fd (i : Fin 20) (x : Cf) (y) : fderiv ℝ (SD fun _ => φ) x (Pi.single i y)=∑ σ : SG, sg σ*(fderiv ℝ (φ (σ.1 i)) (x i) y*∏ l, φ (σ.1 (i.succAbove l)) (x (i.succAbove l))) := by
    have q (a k) : HasFDerivAt (fun x : Cf => φ a (x k)) _ x := ((d a).differentiable (by simp) _).hasFDerivAt.comp x (hasFDerivAt_apply (𝕜:=ℝ) k x)
    --> q : ∀ (a k : Fin 20), HasFDerivAt (fun x => φ a (x k)) (fderiv ℝ (φ a) (x k) ∘SL ContinuousLinearMap.proj k) x
    rw [← funext (e i)]
    --> ⊢ (fderiv ℝ (fun x => ∑ σ, sg σ * (φ (↑σ i) (x i) * …)) x) (Pi.single i y) = ∑ σ, sg σ * ((fderiv ℝ (φ (↑σ i)) (x i)) y * ∏ l, φ (↑σ (i.succAbove l)) (x (i.succAbove l)))
    erw [(HasFDerivAt.fun_sum (u:=.univ) fun (σ : SG) _ => ((q (σ.1 i) i).fun_mul (HasFDerivAt.finset_prod (u:=.univ) fun l _ => q (σ.1 (i.succAbove l)) (i.succAbove l))).const_mul (sg σ)).fderiv]
    --> ⊢ (∑ i_1, sg i_1 • (φ (↑i_1 i) (x i) • ∑ i_2, (∏ j ∈ Finset.univ.erase i_2, φ (↑i_1 (i.succAbove j)) (x (i.succAbove j))) • fderiv ℝ (φ (↑i_1 (i.succAbove i_2))) (x (i.succAbove i_2)) ∘SL ContinuousLinearMap.proj (i.succAbove i_2) + (∏ i_2, φ (↑i_1 (i.succAbove i_2)) (x (i.succAbove i_2))) • fderiv ℝ (φ (↑i_1 i)) (x i) ∘SL ContinuousLinearMap.proj i)) (Pi.single i y) = …
    rw [ContinuousLinearMap.sum_apply]; sc σ; /-> σ : ↥SG;  x✝ : σ ∈ Finset.univ  ⊢ (sg σ • (φ (↑σ i) (x i) • ∑ i_1, (∏ j ∈ Finset.univ.erase i_1, φ (↑σ (i.succAbove j)) (x (i.succAbove j))) • fderiv ℝ (φ (↑σ (i.succAbove i_1))) (x (i.succAbove i_1)) ∘SL ContinuousLinearMap.proj (i.succAbove i_1) + (∏ i_1, φ (↑σ (i.succAbove i_1)) (x (i.succAbove i_1))) • fderiv ℝ (φ (↑σ i)) (x i) ∘SL ContinuousLinearMap.proj i)) (Pi.single i y) = … -/ simp [mul_comm]
  --> fd : ∀ (i : Fin 20) (x : Cf) (y : Space), (fderiv ℝ (SD fun x => φ) x) (Pi.single i y) = ∑ σ, sg σ * ((fderiv ℝ (φ (↑σ i)) (x i)) y * ∏ l, φ (↑σ (i.succAbove l)) (x (i.succAbove l)))
  have n0 : 0<∑ σ : SG, (1:ℝ) := Finset.sum_pos (fun _ _ => one_pos) Finset.univ_nonempty
  refine upper (ψ:=SD fun _ => φ) (ContDiff.sum fun σ _ => contDiff_const.mul (contDiff_prod fun k _ => (d _).comp (by fun_prop))) (fun i j n s x => ?_) (by unfold Pot; fun_prop) hn n0
    (((Has.sum .univ fun i => Has.sum .univ fun k => sl1 orth i (fun a x => fderiv ℝ (φ a) x (ev k)) (fun _ => 1) fun a b _ => (ht k a b).cg (fun _ => div_one _) rfl).mul (1/2)).cg (fun x => ?_) rfl)
    (((((Has.sum .univ fun i => Has.sum .univ fun j => sl2 orth i j hv).mul (1/2)).sub (Has.sum .univ fun i => Has.sum .univ fun A => (h1 i A).mul (Z A))).add (hn.mul N)).cg (fun x => ?_) rfl) ?_
  --> i j : Fin 20;  n : i ≠ j;  s : ↑i < 10 ↔ ↑j < 10;  x : Fin 20 → Space
  --> ⊢ SD (fun x => φ) (x ∘ ⇑(Equiv.swap i j)) = -SD (fun x => φ) x
  · unfold SD
    --> ⊢ ∑ σ, sg σ * ∏ k, (fun x => φ) k (↑σ k) ((x ∘ ⇑(Equiv.swap i j)) k) = -∑ σ, sg σ * ∏ k, (fun x => φ) k (↑σ k) (x k)
    rw [← Equiv.sum_comp (Equiv.mulRight (sw i j s)),← Finset.sum_neg_distrib]; sc σ
    --> σ : ↥SG;  x✝ : σ ∈ Finset.univ
    --> ⊢ sg ((Equiv.mulRight (sw i j s)) σ) * ∏ k, (fun x => φ) k (↑((Equiv.mulRight (sw i j s)) σ) k) ((x ∘ ⇑(Equiv.swap i j)) k) = -(sg σ * ∏ k, (fun x => φ) k (↑σ k) (x k))
    simp only [Equiv.coe_mulRight]
    --> ⊢ sg (σ * sw i j s) * ∏ k, φ (↑(σ * sw i j s) k) ((x ∘ ⇑(Equiv.swap i j)) k) = -(sg σ * ∏ x_1, φ (↑σ x_1) (x x_1))
    rw [sgw _ _ _ _ n,neg_mul,← Equiv.prod_comp (Equiv.swap i j) fun k => φ (σ.1 k) (x k)]; /-> ⊢ -(sg σ * …) = -(sg σ * ∏ i_1, φ (↑σ ((Equiv.swap i j) i_1)) (x ((Equiv.swap i j) i_1))) -/ rfl
  --> x : Cf
  --> ⊢ kinetic (fun x => 1) (SD fun x => φ) x = 1 / 2 * ∑ i, ∑ i_1, (∑ σ, sg σ * ((fderiv ℝ (φ (↑σ i)) (x i)) (ev i_1) * ∏ l, φ (↑σ (i.succAbove l)) (x (i.succAbove l)))) ^ 2 / 1
  · simp only [kinetic,fd,ev,div_one,← Finset.sum_div]; /-> ⊢ (∑ i, ∑ i_1, (∑ σ, sg σ * ((fderiv ℝ (φ (↑σ i)) (x i)) (EuclideanSpace.single i_1 1) * …)) ^ 2) / (2 * 1) = 1 / 2 * ∑ x_1, ∑ x_2, (∑ x_3, sg x_3 * ((fderiv ℝ (φ (↑x_3 x_1)) (x x_1)) (EuclideanSpace.single x_2 1) * ∏ l, φ (↑x_3 (x_1.succAbove l)) (x (x_1.succAbove l)))) ^ 2 -/ ring
  --> x : Cf
  --> ⊢ Pot Z X N x * SD (fun x => φ) x ^ 2 = 1 / 2 * ∑ i, ∑ i_1, SD (fun x => φ) x ^ 2 / ‖x i - x i_1‖ - ∑ i, ∑ i_1, Z i_1 * (SD (fun x => φ) x ^ 2 / ‖x i - X i_1‖) + N * SD (fun x => φ) x ^ 2
  · simp only [Pot,div_eq_mul_inv,mul_left_comm (Z _),← Finset.mul_sum]; /-> ⊢ (1 * 2⁻¹ * (1 * ∑ i, ∑ i_1, ‖x i - x i_1‖⁻¹) - ∑ x_1, ∑ x_2, Z x_2 * ‖x x_1 - X x_2‖⁻¹ + N) * SD (fun x => φ) x ^ 2 = 1 * 2⁻¹ * (SD (fun x => φ) x ^ 2 * ∑ i, ∑ i_1, ‖x i - x i_1‖⁻¹) - SD (fun x => φ) x ^ 2 * ∑ i, ∑ i_1, Z i_1 * ‖x i - X i_1‖⁻¹ + N * SD (fun x => φ) x ^ 2 -/ ring
  --> ⊢ 1 / 2 * ∑ i, ∑ i_1, ∑ σ, t i_1 (↑σ i) (↑σ i) + (1 / 2 * ∑ i, ∑ i_1, ∑ σ, (v (↑σ i) (↑σ i) (↑σ i_1) (↑σ i_1) - if ↑(↑σ i) < 10 ↔ ↑(↑σ i_1) < 10 then v (↑σ i) (↑σ i_1) (↑σ i_1) (↑σ i) else 0) - ∑ i, ∑ i_1, Z i_1 * ∑ σ, w i_1 (↑σ i) (↑σ i) + N * ∑ x, 1) < b * ∑ x, 1
  have r1 {m} (f : Fin m → Fin 20 → ℝ) : ∑ i, ∑ k, ∑ σ : SG, f k (σ.1 i)=(∑ σ : SG, (1:ℝ))*∑ i, ∑ k, f k i := by
    rw [Finset.sum_comm_cycle,Finset.sum_mul]; sc σ; rw [one_mul]; /-> σ : ↥SG;  x✝ : σ ∈ Finset.univ  ⊢ ∑ x, ∑ y, f y (↑σ x) = ∑ i, ∑ k, f k i -/ exact Equiv.sum_comp σ.1 fun i => ∑ k, f k i
  have r2 (f : Fin 20 → Fin 20 → ℝ) : ∑ i, ∑ j, ∑ σ : SG, f (σ.1 i) (σ.1 j)=(∑ σ : SG, (1:ℝ))*∑ i, ∑ j, f i j := by
    rw [Finset.sum_comm_cycle,Finset.sum_mul]; sc σ; rw [one_mul]; /-> σ : ↥SG;  x✝ : σ ∈ Finset.univ  ⊢ ∑ x, ∑ y, f (↑σ x) (↑σ y) = ∑ i, ∑ j, f i j -/ exact Fintype.sum_equiv σ.1 _ _ fun i => Equiv.sum_comp σ.1 _
  have r3 := r1 fun A i => Z A*w A i i
  --> r3 : ∑ i, ∑ k, ∑ σ, Z k * w k (↑σ i) (↑σ i) = (∑ σ, 1) * ∑ i, ∑ k, Z k * w k i i
  simp only [← Finset.mul_sum] at r3
  --> r3 : ∑ x, ∑ x_1, Z x_1 * ∑ i, w x_1 (↑i x) (↑i x) = (∑ σ, 1) * ∑ i, ∑ k, Z k * w k i i
  rw [r1 fun k i => t k i i,r3,r2 fun i j => v i i j j-if (i.val<10 ↔ j.val<10) then v i j j i else 0]
  --> ⊢ 1 / 2 * ((∑ σ, 1) * ∑ i, ∑ k, t k i i) + (1 / 2 * ((∑ σ, 1) * ∑ i, ∑ j, (v i i j j - if ↑i < 10 ↔ ↑j < 10 then v i j j i else 0)) - (∑ σ, 1) * ∑ i, ∑ k, Z k * w k i i + N * ∑ x, 1) < b * ∑ x, 1
  linarith [mul_lt_mul_of_pos_right lt n0]
end
lemma mom1 {p : ℝ} (h : 0<p) (m a b : ℝ) : ∫ x, (x-a)*(x-b)*rexp (-p*(x-m)^2)=(1/(2*p)+(m-a)*(m-b))*√(π/p) := …  -- left out, as it's proved elsewhere
lemma mom {p : ℝ} (h : 0<p) (M : Space) (k) (a b : ℝ) : Has (fun x : Space => (x k-a)*(x k-b)*G p M x) ((1/(2*p)+(M k-a)*(M k-b))*nm p) := …  -- left out, as it's proved elsewhere
lemma Gd (a P) : ContDiff ℝ (⊤:ℕ∞) (G a P) := (contDiff_const.mul ((contDiff_id.sub contDiff_const).norm_sq ℝ)).exp
lemma Gf (a P x k) : fderiv ℝ (G a P) x (ev k)= -2*a*(x k-P k)*G a P x := by
  unfold G
  erw [(((hasFDerivAt_id x).sub_const P).norm_sq.const_mul (-a)).exp.fderiv]
  simp [EuclideanSpace.inner_single_right]; ring
def pe : List ℝ → ℝ → ℝ | [],_ => 0 | a::l,r => a+r*pe l r
def pd : List ℝ → ℝ → ℝ | [],_ => 0 | _::l,r => pe l r+r*pd l r
lemma ped (l r) : HasDerivAt (pe l) (pd l r) r := by
  induction l with
  | nil => exact hasDerivAt_const r (0:ℝ)
  | cons a l h => exact (((hasDerivAt_id' r).mul h).const_add a).congr_deriv (by simp [pd])
lemma pdc (l) : Continuous (pd l) := by
  induction l with
  | nil => exact continuous_const (y:=(0:ℝ))
  | cons a l h => exact (dc (ped l)).add (continuous_id.mul h)
def ho (A : ℕ) : ℕ → ℝ → ℝ | 0,_ => 0 | k+1,r => Numerics.pc A k+r*ho A k r
def At (A : ℕ) := ∃ l, 0<Numerics.RR A ∧ 0≤Numerics.DD A ∧ pe l (Numerics.RR A)=0 ∧ (∀ r, r≠0 → ho A 13 r=(pd l r-pe l r^2+2*pe l r/r+Numerics.DD A)/2-Numerics.ZZ A/r) ∧ Cert (Numerics.RR A) (Numerics.DD A) (pe l)
def pq (l : List ℚ) := pe (l.map fun q : ℚ => (q:ℝ))
lemma pq0 (r) : pq [] r=0 := rfl
lemma pq1 (c l r) : pq (c::l) r=c+r*pq l r := rfl
def qmu (a : ℚ) : List ℚ → ℚ → List ℚ | [],c => [c] | h::q,c => (c+a*h)::qmu a q h
def qsh (a : ℚ) : List ℚ → List ℚ | [] => [] | c::l => qmu a (qsh a l) c
def qlo (w : ℚ) : List ℚ → ℚ | [] => 0 | c::l => c+w*min 0 (qlo w l)
lemma qmue (a l c t) : pq (qmu a l c) t=c+(a+t)*pq l t := by
  induction l generalizing c with
  --> ⊢ pq (qmu a [] c) t = ↑c + (↑a + t) * pq [] t
  | nil => simp [qmu,pq0,pq1]
  --> h : ℚ;  k : ∀ (c : ℚ), pq (qmu a l c) t = ↑c + (↑a + t) * pq l t
  --> ⊢ pq (qmu a (h :: l) c) t = ↑c + (↑a + t) * pq (h :: l) t
  | cons h l k => simp [qmu,pq1,k]; /-> ⊢ ↑c + ↑a * ↑h + t * (↑h + (↑a + t) * pq l t) = ↑c + (↑a + t) * (↑h + t * pq l t) -/ ring
lemma qshe (a l t) : pq (qsh a l) t=pq l (a+t) := by
  induction l <;> simp [qsh,qmue,pq0,pq1, *]
lemma qloe (w : ℚ) (l) (t : ℝ) (a : 0≤t) (b : t≤w) : qlo w l≤pq l t := by
  induction l with
  --> ⊢ ↑(qlo w []) ≤ pq [] t
  | nil => simp [qlo,pq0]
  | cons h l k =>
    --> h : ℚ;  k : ↑(qlo w l) ≤ pq l t  ⊢ ↑(qlo w (h :: l)) ≤ pq (h :: l) t
    rw [qlo,pq1]; push_cast
    --> ⊢ ↑h + ↑w * min 0 ↑(qlo w l) ≤ ↑h + t * pq l t
    nlinarith [min_le_left (0:ℝ) (qlo w l),(min_le_right (0:ℝ) (qlo w l)).trans k]
def qck (l : List ℚ) : ℕ → ℚ → ℚ → Bool | 0,_,_ => false | n+1,a,b => decide (0≤qlo (b-a) (qsh a l)) || (qck l n a ((a+b)/2) && qck l n ((a+b)/2) b)
lemma qok (l n a b) (h : qck l n a b=true) (r : ℝ) (x : a≤r) (y : r≤b) : 0≤pq l r := by
  induction n generalizing a b with
  --> h : qck l 0 a b = true
  | zero => simp [qck] at h
  | succ n k =>
    --> k : ∀ (a b : ℚ), qck l n a b = true → ↑a ≤ r → r ≤ ↑b → 0 ≤ pq l r;  h : qck l (n + 1) a b = true
    simp [qck] at h
    --> h : 0 ≤ qlo (b - a) (qsh a l) ∨ qck l n a ((a + b) / 2) = true ∧ qck l n ((a + b) / 2) b = true
    rcases h with h|⟨u,v⟩
    --> h : 0 ≤ qlo (b - a) (qsh a l)
    · simpa [qshe] using (Rat.cast_nonneg.2 h).trans (qloe _ _ (r-a) (by linarith) (by push_cast; /-> ⊢ r - ↑a ≤ ↑b - ↑a -/ linarith))
    --> u : qck l n a ((a + b) / 2) = true;  v : qck l n ((a + b) / 2) b = true
    · exact (le_total r _).elim (k _ _ u x) fun z => k _ _ v z y
lemma ps1 (r : ℝ) (a : 0≤r) (b : r≤213/200) : 0≤pe … (the rest is mostly numbers)
lemma ps2 (r : ℝ) (a : 0≤r) (b : r≤213/200) : 0≤pe … (the rest is mostly numbers)
lemma at0 : At 0 := by
  rw [At,show Numerics.RR 0=213/200 by norm_num [Numerics.RR],show Numerics.DD 0=978749/50000 by norm_num [Numerics.DD]]
  --> ⊢ ∃ l, 0 < 213 / 200 ∧ 0 ≤ 978749 / 50000 ∧ pe l (213 / 200) = 0 ∧ (∀ (r : ℝ), r ≠ 0 → ho 0 13 r = (pd l r - pe l r ^ 2 + 2 * pe l r / r + 978749 / 50000) / 2 - Numerics.ZZ 0 / r) ∧ Cert (213 / 200) (978749 / 50000) (pe l)
  refine ⟨[6,-47461/133125,2076104/378075,-464281760/9663597,29787078400/228705129,-63732928000000/438427732293,4979179520000000/93385106978409],by norm_num,by norm_num,by norm_num [pe],fun r h => ?_,36629/100000,_,_,_,_,ped [23499/500000,9268769953/10000000000,13186629637/625000000,-1481119380289/10000000000,3133505589199/5000000000,-31871337519/20000000,6129108347569/2500000000,-5520802971633/2500000000,5274536393919/5000000000,-408970968831/2000000000],ped [878423/1000000,6627962441/10000000000,75717124909/2000000000,-67455300547/250000000,2224276211041/2000000000,-13828747265349/5000000000,42116771164693/10000000000,-38016133768461/10000000000,18396604974961/10000000000,-455596031563/1250000000],by norm_num,by norm_num,by norm_num [pe],by norm_num [pe],fun r a b => ⟨(ps1 r a b).trans_eq ?_,(ps2 r a b).trans_eq ?_⟩⟩
  --> r : ℝ;  h : r ≠ 0  ⊢ (long)
  · norm_num [ho,pe,pd,Numerics.pc,Numerics.ZZ]; fs
  --> r : ℝ;  a : 0 ≤ r;  b : r ≤ 213 / 200  ⊢ (long)
  all_goals simp only [pe,pd]; ring

-- Left out here: 15 repetitive declarations (ps3, ps4, at1, …, at5).
open Numerics
def XP (A : ℕ) : Space := WithLp.toLp 2 fun k => XX A k
def CP (A : ℕ) : Space := WithLp.toLp 2 fun k => ce A k
lemma nsum (x y : Space) : ‖x-y‖^2=∑ k, (x k-y k)^2 := by simp [EuclideanSpace.norm_sq_eq]
lemma nrt (x y : Space) : ‖x-y‖=√(∑ k, (x k-y k)^2) := by rw [← nsum,sqrt_sq (norm_nonneg _)]
def MyM := Mol (Pot (fun A => ZZ A) (fun A => XP A) NR)
lemma mym : molecule 20 10 nuclei=MyM := by
  have e : nuclei=[(ZZ 0,XP 0),(ZZ 1,XP 1),(ZZ 2,XP 2),(ZZ 3,XP 3),(ZZ 4,XP 4),(ZZ 5,XP 5)] := by
    simp only [nuclei,List.cons.injEq,Prod.mk.injEq,and_true]
    --> ⊢ (6 = ZZ 0 ∧ !₂[7e-3, -0.493, -0.407] = XP 0) ∧ (6 = ZZ 1 ∧ !₂[-5e-3, -0.634, 1.736] = XP 1) ∧ (3 = ZZ 2 ∧ !₂[-12e-3, 0.192, -3.472] = XP 2) ∧ (3 = ZZ 3 ∧ !₂[8e-3, 2.461, 0.321] = XP 3) ∧ (1 = ZZ 4 ∧ !₂[-17e-3, 0.877, 2.744] = XP 4) ∧ 1 = ZZ 5 ∧ !₂[16e-3, -2.076, -1.259] = XP 5
    refine ⟨?_,?_,?_,?_,?_,?_⟩ <;> refine ⟨by norm_num [ZZ],?_⟩ <;> ext k <;> fin_cases k <;> norm_num [XP,XX,XN]
  unfold molecule MyM Mol Pot
  --> ⊢ { mass := fun x => 1, potential := fun x => coulomb nuclei x + nuclearRepulsion nuclei, Allowed := Pauli 10 } = { mass := fun x => 1, potential := fun x => 1 / 2 * ∑ i, ∑ j, 1 / ‖x i - x j‖ - ∑ i, ∑ A, (fun A => ZZ ↑A) A / ‖x i - (fun A => XP ↑A) A‖ + NR, Allowed := Pauli 10 }
  congr 1; ext x; rw [e]; congr 1
  --> x : Fin 20 → Space
  --> ⊢ coulomb [(ZZ 0, XP 0), (ZZ 1, XP 1), (ZZ 2, XP 2), (ZZ 3, XP 3), (ZZ 4, XP 4), (ZZ 5, XP 5)] x = …
  · rw [coulomb,Finset.sum_sub_distrib]; congr 1
    --> ⊢ ∑ x_1, ∑ j < x_1, 1 / ‖x x_1 - x j‖ = 1 / 2 * ∑ i, ∑ j, 1 / ‖x i - x j‖
    · have k (i j : Fin 20) : 1/‖x i-x j‖=(if j< i then 1/‖x i-x j‖ else 0)+(if i<j then 1/‖x j-x i‖ else 0) := by
        rcases lt_trichotomy i j with h|h|h
        --> h : i < j
        · simp [h,h.not_gt,norm_sub_rev]
        --> h : i = j
        · simp [h]
        --> h : j < i
        · simp [h,h.not_gt]
      rw [Fintype.sum_congr _ _ fun i => Fintype.sum_congr _ _ (k i)]
      --> ⊢ ∑ x_1, ∑ j < x_1, 1 / ‖x x_1 - x j‖ = 1 / 2 * ∑ a, ∑ a_1, ((if a_1 < a then 1 / ‖x a - x a_1‖ else 0) + if a < a_1 then 1 / ‖x a_1 - x a‖ else 0)
      simp only [Finset.sum_add_distrib]
      --> ⊢ ∑ x_1, ∑ j < x_1, 1 / ‖x x_1 - x j‖ = 1 / 2 * ((∑ x_1, ∑ x_2, if x_2 < x_1 then 1 / ‖x x_1 - x x_2‖ else 0) + ∑ x_1, ∑ x_2, if x_1 < x_2 then 1 / ‖x x_2 - x x_1‖ else 0)
      rw [Finset.sum_comm (f:=fun i j : Fin 20 => if i<j then 1/‖x j-x i‖ else 0)]
      --> ⊢ ∑ x_1, ∑ j < x_1, 1 / ‖x x_1 - x j‖ = 1 / 2 * (… + ∑ y, ∑ x_1, if x_1 < y then 1 / ‖x y - x x_1‖ else 0)
      simp only [← Finset.sum_filter,Finset.filter_gt_eq_Iio]; /-> ⊢ ∑ x_1, ∑ j < x_1, 1 / ‖x x_1 - x j‖ = 1 / 2 * (∑ x_1, ∑ j < x_1, 1 / ‖x x_1 - x j‖ + ∑ x_1, ∑ j < x_1, 1 / ‖x x_1 - x j‖) -/ ring
  --> x : Fin 20 → Space
  --> ⊢ nuclearRepulsion [(ZZ 0, XP 0), (ZZ 1, XP 1), (ZZ 2, XP 2), (ZZ 3, XP 3), (ZZ 4, XP 4), (ZZ 5, XP 5)] = NR
  · simp [nuclearRepulsion,NR,Finset.sum_range_succ,nrt,Fin.sum_univ_three,XP]; ring
def orb (c : ℕ → ℝ) (x : Space) := ∑ a : Fin 78, c a*G (al a) (CP a) x
lemma bil {α : Type} [MeasureSpace α] (c d : ℕ → ℝ) (g : Fin 78 → α → ℝ) (w : α → ℝ) {v : Fin 78 → Fin 78 → ℝ} (h : ∀ a b, Has (fun x => g a x*g b x*w x) (v a b)) : Has (fun x => (∑ a : Fin 78, c a*g a x)*(∑ a : Fin 78, d a*g a x)*w x) (∑ a : Fin 78, ∑ b : Fin 78, c a*d b*v a b) :=
  (Has.sum .univ fun a => Has.sum .univ fun b => (h a b).mul (c a*d b)).cg (fun x => by rw [Finset.sum_mul_sum]; simp only [Finset.sum_mul]; sc a; sc b; ring) rfl
lemma upp (F : Facts) : ∃ u, MyM.IsState u ∧ MyM.energy u< -91.4261 := by
  obtain ⟨-,-,-,-,-,-,ha,hg,he,-⟩ := F
  --> ha : ∀ a < 78, 0 < al a;  hg : ∀ i < 10, 0 < GN i
  --> he : 1 / 2 * ∑ i ∈ Finset.range 20, ∑ k ∈ Finset.range 3, kin k (i % 10) (i % 10) + (1 / 2 * ∑ i ∈ Finset.range 20, ∑ j ∈ Finset.range 20, (VV (i % 10) (i % 10) (j % 10) (j % 10) - if i / 10 = j / 10 then VV (i % 10) (j % 10) (j % 10) (i % 10) else 0) - ∑ i ∈ Finset.range 20, ∑ A ∈ Finset.range 6, ZZ A * att A (i % 10) (i % 10) + NR) < -91.4261
  have p (a b : Fin 78) : 0<al a+al b := add_pos (ha _ a.2) (ha _ b.2)
  let M := fun a b : Fin 78 => mid (al a) (al b) (CP a) (CP b)
  have Mk (a b k) : M a b k=MM a b k := by simp [M,mid,MM,CP]
  have gm (a b : Fin 78) (x) : G (al a) (CP a) x*G (al b) (CP b) x=KK a b*G (al a+al b) (M a b) x := by
    rw [Gmul (p a b)]; congr 1; simp only [G,KK,nsum,Finset.sum_range]; /-> ⊢ rexp (-(al ↑a * al ↑b / (al ↑a + al ↑b)) * ∑ x, ((CP ↑b).ofLp x - (CP ↑a).ofLp x) ^ 2) = rexp (-(al ↑a * al ↑b / (al ↑a + al ↑b)) * ∑ i, (ce ↑b ↑i - ce ↑a ↑i) ^ 2) -/ rfl
  have cle (p P Q) : cl p P Q=clN p (∑ k, (Q k-P k)^2) := by simp [cl,clN,bo,boys,nsum]
  have ov (c d) : Has (fun x => orb c x*orb d x) (∑ a : Fin 78, ∑ b : Fin 78, c a*d b*SS a b) :=
    (bil c d (fun a => G (al a) (CP a)) (fun _ => 1) fun a b => ((G1 (p a b) (M a b)).mul (KK a b)).cg (fun x => by rw [gm,mul_one]) rfl).cg (fun x => (mul_one _).symm) rfl
  have gn (i) : GN i=∑ a : Fin 78, ∑ b : Fin 78, GS i a*GS i b*SS a b := by simp only [GN,Finset.sum_range]
  let I := fun c d => ∫ x, orb c x*orb d x
  have Is (c d) : I c d=I d c := by simp only [I,mul_comm]
  have Ie (c d) : I c d=_ := (ov c d).2
  --> Ie : ∀ (c d : ℕ → ℝ), I c d = ∑ a, ∑ b, c ↑a * d ↑b * SS ↑a ↑b
  have Ih (c d) : Has _ (I c d) := has (ov c d).1
  --> Ih : ∀ (c d : ℕ → ℝ), Has (fun x => orb c x * orb d x) (I c d)
  have In (i) : I (GS i) (GS i)=GN i := by rw [Ie,gn]
  have st (i x) : orb (GS i) x=orb (vv i) x-∑ j : Fin i, I (vv i) (GS j)/GN j*orb (GS j) x := by
    have k (c) : GS i c=vv i c-∑ j : Fin i, I (vv i) (GS j)/GN j*GS j c := by rw [GS]; /-> ⊢ (vv i c - ∑ j ∈ Finset.range i, if j < i then ((∑ a ∈ Finset.range 78, ∑ b ∈ Finset.range 78, vv i a * GS j b * SS a b) / ∑ a ∈ Finset.range 78, ∑ b ∈ Finset.range 78, GS j a * GS j b * SS a b) * GS j c else 0) = … -/ simp only [Finset.sum_range,Fin.is_lt,if_true,Ie,gn]
    simp only [orb,k,sub_mul,Finset.sum_sub_distrib,Finset.sum_mul,Finset.mul_sum,mul_assoc]; /-> ⊢ ∑ x_1, vv i ↑x_1 * G (al ↑x_1) (CP ↑x_1) x - ∑ x_1, ∑ x_2, I (vv i) (GS ↑x_2) / GN ↑x_2 * (GS ↑x_2 ↑x_1 * G (al ↑x_1) (CP ↑x_1) x) = ∑ a, vv i ↑a * G (al ↑a) (CP ↑a) x - ∑ j, ∑ i_1, I (vv i) (GS ↑j) / GN ↑j * (GS ↑j ↑i_1 * G (al ↑i_1) (CP ↑i_1) x) -/ rw [Finset.sum_comm]
  have o (i) : i<10 → ∀ j< i, I (GS i) (GS j)=0 := by
    induction i using Nat.strong_induction_on with | _ i ih =>
    --> ih : ∀ m < i, m < 10 → ∀ j < m, I (GS m) (GS j) = 0
    intro hi j hj
    --> hi : i < 10;  j : ℕ;  hj : j < i
    refine (((Ih (vv i) (GS j)).sub (Has.sum .univ fun k : Fin i => (Ih (GS k) (GS j)).mul (I (vv i) (GS k)/GN k))).cg (fun x => by rw [st i,sub_mul,Finset.sum_mul]; simp only [mul_assoc]) ?_).2
    --> ⊢ 0 = I (vv i) (GS j) - ∑ i_1, I (vv i) (GS ↑i_1) / GN ↑i_1 * I (GS ↑i_1) (GS j)
    rw [Fintype.sum_eq_single (⟨j,hj⟩ : Fin i)]
    --> ⊢ 0 = I (vv i) (GS j) - I (vv i) (GS ↑⟨j, hj⟩) / GN ↑⟨j, hj⟩ * I (GS ↑⟨j, hj⟩) (GS j)
    · have := hg j (by omega); simp only [In]; /-> this : 0 < GN j  ⊢ 0 = I (vv i) (GS j) - I (vv i) (GS j) / GN j * GN j -/ fs
    --> ⊢ ∀ (x : Fin i), x ≠ ⟨j, hj⟩ → I (vv i) (GS ↑x) / GN ↑x * I (GS ↑x) (GS j) = 0
    intro k n
    --> k : Fin i;  n : k ≠ ⟨j, hj⟩  ⊢ I (vv i) (GS ↑k) / GN ↑k * I (GS ↑k) (GS j) = 0
    rcases lt_or_gt_of_ne (Fin.val_ne_of_ne n) with h|h
    --> h : ↑k < ↑⟨j, hj⟩
    · rw [Is (GS k),ih j hj (by omega) k h,mul_zero]
    --> h : ↑⟨j, hj⟩ < ↑k
    · rw [ih k k.2 (by omega) j h,mul_zero]
  have oc (i x) : orb (CC i) x=orb (GS i) x/√(GN i) := by simp only [orb,CC,Finset.sum_div,div_mul_eq_mul_div]
  refine slater (φ:=fun i => orb (CC (i.val%10))) (t:=fun k i j => kin k (i.val%10) (j.val%10)) (w:=fun k i j => att k (i.val%10) (j.val%10)) (v:=fun i j k l => VV (i.val%10) (j.val%10) (k.val%10) (l.val%10)) (fun a b s => ?_) (fun a => ContDiff.sum fun _ _ => contDiff_const.mul (Gd _ _)) (fun k i j => ?_) (fun A i j => ?_) (fun i j k l => ?_) ?_
  --> a b : Fin 20;  s : ↑a < 10 ↔ ↑b < 10
  --> ⊢ Has (fun x => orb (CC (↑a % 10)) x * orb (CC (↑b % 10)) x) (if a = b then 1 else 0)
  · refine ((Ih (GS (a.val%10)) (GS (b.val%10))).mul (1/(√(GN (a.val%10))*√(GN (b.val%10))))).cg (fun x => by simp only [oc]; ring) ?_
    --> ⊢ (if a = b then 1 else 0) = 1 / (√(GN (↑a % 10)) * √(GN (↑b % 10))) * I (GS (↑a % 10)) (GS (↑b % 10))
    split_ifs with h
    --> h : a = b  ⊢ 1 = 1 / (√(GN (↑a % 10)) * √(GN (↑b % 10))) * I (GS (↑a % 10)) (GS (↑b % 10))
    · have := hg (b.val%10) (by omega); rw [h,In,mul_self_sqrt this.le]; /-> this : 0 < GN (↑b % 10)  ⊢ 1 = 1 / GN (↑b % 10) * GN (↑b % 10) -/ fs
    --> h : ¬a = b  ⊢ 0 = 1 / (√(GN (↑a % 10)) * √(GN (↑b % 10))) * I (GS (↑a % 10)) (GS (↑b % 10))
    rcases (by omega : a.val%10<b.val%10 ∨ b.val%10<a.val%10) with h|h
    --> h : ↑a % 10 < ↑b % 10
    · rw [Is,o _ (by omega) _ h,mul_zero]
    --> h : ↑b % 10 < ↑a % 10
    · rw [o _ (by omega) _ h,mul_zero]
  --> k : Fin 3;  i j : Fin 20
  --> ⊢ Has (fun x => (fderiv ℝ (orb (CC (↑i % 10))) x) (ev k) * (fderiv ℝ (orb (CC (↑j % 10))) x) (ev k)) (kin (↑k) (↑i % 10) (↑j % 10))
  · have d (c x) : fderiv ℝ (orb c) x (ev k)=∑ a : Fin 78, c a*(-2*al a*(x k-ce a k)*G (al a) (CP a) x) := by
      unfold orb
      --> ⊢ (fderiv ℝ (fun x => ∑ a, c ↑a * G (al ↑a) (CP ↑a) x) x) (ev k) = …
      rw [(HasFDerivAt.fun_sum (u:=.univ) fun (a : Fin 78) _ => ((Gd (al a) (CP a)).differentiable (by simp) x).hasFDerivAt.const_mul (c a)).fderiv,ContinuousLinearMap.sum_apply]
      --> ⊢ ∑ i, (c ↑i • fderiv ℝ (G (al ↑i) (CP ↑i)) x) (ev k) = …
      sc a; rw [ContinuousLinearMap.smul_apply,Gf]; /-> a : Fin 78;  x✝ : a ∈ Finset.univ  ⊢ c ↑a • (-2 * al ↑a * (x.ofLp k - (CP ↑a).ofLp k) * G (al ↑a) (CP ↑a) x) = … -/ rfl
    exact (bil (CC (i.val%10)) (CC (j.val%10)) (fun a (x : Space) => -2*al a*(x k-ce a k)*G (al a) (CP a) x) (fun _ => 1) fun a b => ((mom (p a b) (M a b) k (ce a k) (ce b k)).mul (4*al a*al b*KK a b)).cg (fun x => by linear_combination 4*al a*al b*(x k-ce a k)*(x k-ce b k)*gm a b x) rfl).cg (fun x => by simp only [d,mul_one]) (by simp only [kin,PP,Finset.sum_range,Mk,nm,nmN])
  --> A : Fin 6;  i j : Fin 20
  --> ⊢ Has (fun x => orb (CC (↑i % 10)) x * orb (CC (↑j % 10)) x / ‖x - XP ↑A‖) (att (↑A) (↑i % 10) (↑j % 10))
  · exact (bil (CC (i.val%10)) (CC (j.val%10)) (fun a => G (al a) (CP a)) (fun x => ‖x-XP A‖⁻¹) fun a b => ((C1 (p a b) (M a b) (XP A)).mul (KK a b)).cg (fun x => by rw [gm]; ring) rfl).cg (fun x => div_eq_mul_inv _ _) (by simp only [att,PP,Finset.sum_range,cle,Mk,XP])
  --> i j k l : Fin 20
  --> ⊢ Has (fun x => orb (CC (↑i % 10)) x.1 * orb (CC (↑j % 10)) x.1 * (orb (CC (↑k % 10)) x.2 * orb (CC (↑l % 10)) x.2) / ‖x.1 - x.2‖) (VV (↑i % 10) (↑j % 10) (↑k % 10) (↑l % 10))
  · have h (a b : Fin 78) := bil (CC (k.val%10)) (CC (l.val%10)) (fun a (x : Space × Space) => G (al a) (CP a) x.2) (fun x => G (al a) (CP a) x.1*G (al b) (CP b) x.1/‖x.1-x.2‖) fun c d => ((C2 (p a b) (p c d) (M a b) (M c d)).mul (KK a b*KK c d)).cg (fun x => by rw [gm,gm]; ring) rfl
    exact (bil (CC (i.val%10)) (CC (j.val%10)) (fun a (x : Space × Space) => G (al a) (CP a) x.1) (fun x => orb (CC (k.val%10)) x.2*orb (CC (l.val%10)) x.2/‖x.1-x.2‖) fun a b => (h a b).cg (fun x => by unfold orb; ring) rfl).cg (fun x => mul_div_assoc _ _ _) (by simp only [VV,HH,eri,PP,Finset.sum_range,cle,Mk,nm,nmN])
  --> ⊢ 1 / 2 * ∑ i, ∑ k, kin (↑k) (↑i % 10) (↑i % 10) + (1 / 2 * ∑ i, ∑ j, (VV (↑i % 10) (↑i % 10) (↑j % 10) (↑j % 10) - if ↑i < 10 ↔ ↑j < 10 then VV (↑i % 10) (↑j % 10) (↑j % 10) (↑i % 10) else 0) - ∑ i, ∑ A, ZZ ↑A * att (↑A) (↑i % 10) (↑i % 10) + NR) < -91.4261
  · have e : ∀ i j : Fin 20, (i.val<10 ↔ j.val<10) ↔ i.val/10=j.val/10 := by decide
    simpa only [Finset.sum_range,e] using he

open Numerics
lemma mml {a b r : ℝ} (x : a≤r) (y : r≤b) (h) : mm a b h≤r*h := by
  rcases le_total 0 h with k|k
  --> k : 0 ≤ h
  · exact min_le_of_left_le (by nlinarith)
  --> k : h ≤ 0
  · exact min_le_of_right_le (by nlinarith)
lemma hbl (A k) {a b r : ℝ} (r0 : 0≤r) (x : a≤r) (y : r≤b) : hb A k a b≤ho A 13 r := by
  induction k generalizing a b with
  | zero =>
    --> ⊢ hb A 0 a b ≤ ho A 13 r
    rw [hb,if_pos rfl]; generalize 13=n
    --> n : ℕ  ⊢ hl A n a b ≤ ho A n r
    induction n with
    --> ⊢ hl A 0 a b ≤ ho A 0 r
    | zero => rw [hl]; /-> ⊢ (if 0 = 0 then 0 else pc A (0 - 1) + mm a b (hl A (0 - 1) a b)) ≤ ho A 0 r -/ simp [ho]
    --> h : hl A n a b ≤ ho A n r  ⊢ hl A (n + 1) a b ≤ ho A (n + 1) r
    | succ n h => rw [hl]; /-> ⊢ (if n + 1 = 0 then 0 else pc A (n + 1 - 1) + mm a b (hl A (n + 1 - 1) a b)) ≤ ho A (n + 1) r -/ simpa [ho] using (mml x y _).trans (mul_le_mul_of_nonneg_left h r0)
  | succ k h =>
    --> h : ∀ {a b : ℝ}, a ≤ r → r ≤ b → hb A k a b ≤ ho A 13 r  ⊢ hb A (k + 1) a b ≤ ho A 13 r
    rw [hb,if_neg (by omega)]
    --> ⊢ min (hb A (k + 1 - 1) a ((a + b) / 2)) (hb A (k + 1 - 1) ((a + b) / 2) b) ≤ ho A 13 r
    rcases le_total r ((a+b)/2) with z|z
    --> z : r ≤ (a + b) / 2
    · exact min_le_of_left_le (h x z)
    --> z : (a + b) / 2 ≤ r
    · exact min_le_of_right_le (h z y)
def UA (A : ℕ) (r : ℝ) := ∑ j : Fin 5, ∑ b : Fin 5, wc j*(Ker (wa j) (ss b) r*qq A b)
def VA (A : ℕ) (r : ℝ) := if r≤RR A then ho A 13 r else -ZZ A/r
lemma ats (A : Fin 6) : At A := by fin_cases A; /-> ⊢ At ↑((fun i => i) ⟨0, ⋯⟩) -/ exacts [at0,at1,at2,at3,at4,at5]
lemma t0 (F : Facts) (A : Fin 6) {r : ℝ} (r0 : 0≤r) : T0 A (min ⌊1000*r⌋₊ 200000)≤UA A r+VA A r := by
  generalize hi : min ⌊1000*r⌋₊ 200000=i
  --> i : ℕ;  hi : min ⌊1000 * r⌋₊ 200000 = i  ⊢ T0 (↑A) i ≤ UA (↑A) r + VA (↑A) r
  have a : (i:ℝ)/1000≤r := by have := (Nat.le_floor_iff (by positivity)).1 (show i≤⌊1000*r⌋₊ by omega); /-> this : ↑i ≤ 1000 * r -/ linarith
  have b (h : i<200000) : r≤((i:ℝ)+1)/1000 := by rw [show i=⌊1000*r⌋₊ by omega]; /-> ⊢ r ≤ (↑⌊1000 * r⌋₊ + 1) / 1000 -/ linarith [Nat.lt_floor_add_one (1000*r)]
  have z0 : 0≤ZZ A := by unfold ZZ; /-> ⊢ 0 ≤ ↑(if ↑A = 0 then 6 else if ↑A = 1 then 6 else if ↑A = 2 then 3 else if ↑A = 3 then 3 else if ↑A = 4 then 1 else 1) -/ split_ifs <;> norm_num
  have z {c : ℝ} (h : 0<c) (k : c≤r) : -ZZ A/c≤ -ZZ A/r := by rw [neg_div,neg_div]; /-> ⊢ -(ZZ ↑A / c) ≤ -(ZZ ↑A / r) -/ gcongr
  have R : 0<RR A ∧ RR A<3 := by unfold RR; /-> ⊢ (0 < if ↑A = 0 then 1.065 else if ↑A = 1 then 1.065 else if ↑A = 2 then 2.05 else if ↑A = 3 then 1.96 else if ↑A = 4 then 0.735 else 0.715) ∧ (if ↑A = 0 then 1.065 else if ↑A = 1 then 1.065 else if ↑A = 2 then 2.05 else if ↑A = 3 then 1.96 else if ↑A = 4 then 0.735 else 0.715) < 3 -/ split_ifs <;> norm_num
  obtain ⟨R0,R3⟩ := R
  --> R0 : 0 < RR ↑A;  R3 : RR ↑A < 3
  apply add_le_add
  --> ⊢ ul (↑A) i ≤ UA (↑A) r
  · simp only [ul,UA,Finset.sum_range]
    --> ⊢ ∑ i_1, ∑ i_2, wc ↑i_1 * mm (if i < 200000 then ker (wa ↑i_1) (ss ↑i_2) ((↑i + 1) / 1000) else 0) (ker (wa ↑i_1) (ss ↑i_2) (↑i / 1000)) (qq ↑A ↑i_2) ≤ ∑ j, ∑ b, wc ↑j * (Ker (wa ↑j) (ss ↑b) r * qq ↑A ↑b)
    refine Finset.sum_le_sum fun j _ => Finset.sum_le_sum fun c _ => ?_
    --> j : Fin 5;  x✝¹ : j ∈ Finset.univ;  c : Fin 5;  x✝ : c ∈ Finset.univ
    --> ⊢ wc ↑j * mm (if i < 200000 then ker (wa ↑j) (ss ↑c) ((↑i + 1) / 1000) else 0) (ker (wa ↑j) (ss ↑c) (↑i / 1000)) (qq ↑A ↑c) ≤ wc ↑j * (Ker (wa ↑j) (ss ↑c) r * qq ↑A ↑c)
    obtain ⟨p,q,-⟩ := F.1 j j.2
    --> p : 0 < wa ↑j;  q : 0 ≤ wc ↑j
    have s := (F.1 c c.2).2.2
    --> s : 0 ≤ ss ↑c
    have m {u v : ℝ} (h : 0≤u) (k : u≤v) : Ker (wa j) (ss c) v≤Ker (wa j) (ss c) u := by simp only [Ker,neg_mul]; /-> ⊢ rexp (-(wa ↑j / (1 + wa ↑j * ss ↑c) * v ^ 2)) / √(1 + wa ↑j * ss ↑c) ^ 3 ≤ rexp (-(wa ↑j / (1 + wa ↑j * ss ↑c) * u ^ 2)) / √(1 + wa ↑j * ss ↑c) ^ 3 -/ gcongr
    refine mul_le_mul_of_nonneg_left (mml ?_ (m (by positivity) a) _) q
    --> ⊢ (if i < 200000 then ker (wa ↑j) (ss ↑c) ((↑i + 1) / 1000) else 0) ≤ Ker (wa ↑j) (ss ↑c) r
    split_ifs with h
    --> h : i < 200000  ⊢ ker (wa ↑j) (ss ↑c) ((↑i + 1) / 1000) ≤ Ker (wa ↑j) (ss ↑c) r
    · exact m r0 (b h)
    --> h : ¬i < 200000  ⊢ 0 ≤ Ker (wa ↑j) (ss ↑c) r
    · unfold Ker; /-> ⊢ 0 ≤ rexp (-(wa ↑j / (1 + wa ↑j * ss ↑c)) * r ^ 2) / √(1 + wa ↑j * ss ↑c) ^ 3 -/ positivity
  --> ⊢ (if i < 200000 then vl (↑A) (↑i / 1000) ((↑i + 1) / 1000) else -ZZ ↑A / 200) ≤ VA (↑A) r
  by_cases h : i<200000
  --> h : i < 200000
  · have b := b h
    --> b : r ≤ (↑i + 1) / 1000
    have k := fun n => hbl A n r0 a b
    --> k : ∀ (n : ℕ), hb (↑A) n (↑i / 1000) ((↑i + 1) / 1000) ≤ ho (↑A) 13 r
    rw [if_pos h,vl,VA]; generalize (if A.val<2 then 13 else 9 : ℕ)=dep
    --> dep : ℕ
    --> ⊢ (if (↑i + 1) / 1000 + 1e-7 < RR ↑A then hb (↑A) dep (↑i / 1000) ((↑i + 1) / 1000) else if RR ↑A + 1e-7 < ↑i / 1000 then -ZZ ↑A / (↑i / 1000) else min (hb (↑A) dep (↑i / 1000) ((↑i + 1) / 1000)) (-ZZ ↑A / RR ↑A)) ≤ if r ≤ RR ↑A then ho (↑A) 13 r else -ZZ ↑A / r
    split_ifs <;> first | exact k _ | (exfalso; linarith) | skip
    --> h✝² : ¬(↑i + 1) / 1000 + 1e-7 < RR ↑A;  h✝¹ : RR ↑A + 1e-7 < ↑i / 1000;  h✝ : ¬r ≤ RR ↑A
    --> ⊢ -ZZ ↑A / (↑i / 1000) ≤ -ZZ ↑A / r
    · exact z (by linarith) a
    --> h✝² : ¬(↑i + 1) / 1000 + 1e-7 < RR ↑A;  h✝¹ : ¬RR ↑A + 1e-7 < ↑i / 1000;  h✝ : r ≤ RR ↑A
    --> ⊢ min (hb (↑A) dep (↑i / 1000) ((↑i + 1) / 1000)) (-ZZ ↑A / RR ↑A) ≤ ho (↑A) 13 r
    · exact min_le_of_left_le (k _)
    --> h✝² : ¬(↑i + 1) / 1000 + 1e-7 < RR ↑A;  h✝¹ : ¬RR ↑A + 1e-7 < ↑i / 1000;  h✝ : ¬r ≤ RR ↑A
    --> ⊢ min (hb (↑A) dep (↑i / 1000) ((↑i + 1) / 1000)) (-ZZ ↑A / RR ↑A) ≤ -ZZ ↑A / r
    · exact min_le_of_right_le (z R0 (by linarith))
  --> h : ¬i < 200000
  · have : (200000:ℝ)≤ i := by exact_mod_cast not_lt.1 h
    rw [if_neg h,VA,if_neg (by linarith)]; /-> ⊢ -ZZ ↑A / 200 ≤ -ZZ ↑A / r -/ exact z (by norm_num) (by linarith)
lemma ttl (l A i j : ℕ) (a : i≤j) (b : j< i+2^l) (c : j≤200000) : TT l A i≤T0 A j := by
  induction l generalizing i with
  --> b : j < i + 2 ^ 0  ⊢ TT 0 A i ≤ T0 A j
  | zero => rw [TT,if_pos rfl,show i=j by omega]
  | succ l h =>
    --> h : ∀ i ≤ j, j < i + 2 ^ l → TT l A i ≤ T0 A j;  b : j < i + 2 ^ (l + 1)  ⊢ TT (l + 1) A i ≤ T0 A j
    rw [TT,if_neg (by omega),Nat.add_sub_cancel]
    --> ⊢ min (TT l A i) (TT l A (min (i + 2 ^ l) 200000)) ≤ T0 A j
    by_cases k : j< i+2^l
    --> k : j < i + 2 ^ l
    · exact min_le_of_left_le (h i a k)
    --> k : ¬j < i + 2 ^ l
    · exact min_le_of_right_le (h _ (by omega) (by omega))
lemma lkl (l A n g : ℕ) {r d : ℝ} (r0 : 0≤r) (d0 : 0≤d) (e : d^2=n) (h : |r-d|≤rad l) : lk l A n g≤T0 A (min ⌊r⌋₊ 200000) := by
  unfold lk; split_ifs with k
  swap; /-> k : ¬(g * g ≤ n ∧ n < (g + 1) * (g + 1) ∧ 2 * rad l ≤ 2 ^ (l + 2))  ⊢ TT 20 A 0 ≤ T0 A (min ⌊r⌋₊ 200000) -/ exact ttl _ _ _ _ (by omega) (by omega) (by omega)
  --> k : g * g ≤ n ∧ n < (g + 1) * (g + 1) ∧ 2 * rad l ≤ 2 ^ (l + 2)
  --> ⊢ min (TT (l + 2) A (min (g - rad l) 200000)) (T0 A (min (g + rad l) 200000)) ≤ T0 A (min ⌊r⌋₊ 200000)
  have a : (g:ℝ)*g≤n := by exact_mod_cast (by tauto : g*g≤n)
  have b : (n:ℝ)<(g+1)*(g+1) := by exact_mod_cast (by tauto : n<(g+1)*(g+1))
  have g0 : (0:ℝ)≤g := by positivity
  have a : g≤d := by nlinarith
  have b : d<g+1 := by nlinarith
  obtain ⟨u,v⟩ := abs_le.1 h
  --> u : -↑(rad l) ≤ r - d;  v : r - d ≤ ↑(rad l)
  have : g<⌊r⌋₊+1+rad l := by rify; /-> ⊢ ↑g < ↑⌊r⌋₊ + 1 + ↑(rad l) -/ linarith [Nat.lt_floor_add_one r]
  have : ⌊r⌋₊<g+1+rad l := by rify; /-> ⊢ ↑⌊r⌋₊ < ↑g + 1 + ↑(rad l) -/ linarith [Nat.floor_le r0]
  by_cases z : ⌊r⌋₊=g+rad l
  --> z : ⌊r⌋₊ = g + rad l
  · rw [z]; /-> ⊢ min (TT (l + 2) A (min (g - rad l) 200000)) (T0 A (min (g + rad l) 200000)) ≤ T0 A (min (g + rad l) 200000) -/ exact min_le_right _ _
  --> z : ¬⌊r⌋₊ = g + rad l
  exact min_le_of_left_le (ttl _ _ _ _ (by omega) (by omega) (by omega))
def In1 (l x : ℕ) (t : ℝ) := x≤1000*t+262144 ∧ 1000*t+262144≤x+2^l
lemma trl (p : Space) (l x y z) (h : tree l x y z=0) (a : In1 l x (p 0)) (b : In1 l y (p 1)) (c : In1 l z (p 2)) : 0≤kap+∑ A : Fin 6, T0 A (min ⌊1000*‖p-XP A‖⌋₊ 200000) := by
  induction l generalizing x y z with
  --> h : tree 0 x y z = 0;  a : In1 0 x (p.ofLp 0);  b : In1 0 y (p.ofLp 1);  c : In1 0 z (p.ofLp 2)
  | zero => rw [tree] at h; /-> h : (if 0 = 0 then 1 else if 0 < cell (0 - 1) (x + 2 ^ (0 - 1)) (y + 2 ^ (0 - 1)) (z + 2 ^ (0 - 1)) then 0 else ∑ a ∈ Finset.range 2, ∑ b ∈ Finset.range 2, ∑ c ∈ Finset.range 2, tree (0 - 1) (x + a * 2 ^ (0 - 1)) (y + b * 2 ^ (0 - 1)) (z + c * 2 ^ (0 - 1))) = 0 -/ simp at h
  | succ l ih =>
    --> ih : ∀ (x y z : ℕ), tree l x y z = 0 → In1 l x (p.ofLp 0) → In1 l y (p.ofLp 1) → In1 l z (p.ofLp 2) → 0 ≤ kap + ∑ A, T0 (↑A) (min ⌊1000 * ‖p - XP ↑A‖⌋₊ 200000)
    --> h : tree (l + 1) x y z = 0;  a : In1 (l + 1) x (p.ofLp 0);  b : In1 (l + 1) y (p.ofLp 1)
    --> c : In1 (l + 1) z (p.ofLp 2)
    rw [tree,if_neg (by omega),Nat.add_sub_cancel] at h
    --> h : (if 0 < cell l (x + 2 ^ l) (y + 2 ^ l) (z + 2 ^ l) then 0 else ∑ a ∈ Finset.range 2, ∑ b ∈ Finset.range 2, ∑ c ∈ Finset.range 2, tree l (x + a * 2 ^ l) (y + b * 2 ^ l) (z + c * 2 ^ l)) = 0
    split_ifs at h with k
    --> k : 0 < cell l (x + 2 ^ l) (y + 2 ^ l) (z + 2 ^ l);  h : 0 = 0
    · refine k.le.trans ?_
      --> ⊢ cell l (x + 2 ^ l) (y + 2 ^ l) (z + 2 ^ l) ≤ kap + ∑ A, T0 (↑A) (min ⌊1000 * ‖p - XP ↑A‖⌋₊ 200000)
      rw [cell,Finset.sum_range]
      --> ⊢ kap + ∑ i, lk2 l (↑i) (df (x + 2 ^ l) (XN (↑i) 0) + df (y + 2 ^ l) (XN (↑i) 1) + df (z + 2 ^ l) (XN (↑i) 2)) ≤ …
      refine add_le_add le_rfl (Finset.sum_le_sum fun A _ => ?_)
      --> A : Fin 6;  x✝ : A ∈ Finset.univ
      --> ⊢ lk2 l (↑A) (df (x + 2 ^ l) (XN (↑A) 0) + df (y + 2 ^ l) (XN (↑A) 1) + df (z + 2 ^ l) (XN (↑A) 2)) ≤ …
      let m := fun x : ℕ => ((x:ℝ)+2^l-262144)/1000
      let q : Space := !₂[m x,m y,m z]
      have d (a b) : (df a b:ℝ)=((a:ℝ)-b)^2 := by
        rcases le_total a b with h|h <;> simp [df,Nat.sub_eq_zero_of_le h,Nat.cast_sub h]; /-> h : a ≤ b  ⊢ (↑b - ↑a) ^ 2 = (↑a - ↑b) ^ 2 -/ ring
      have s {x t} (h : In1 (l+1) x t) : (1000*(t-m x))^2≤(2^l)^2 := by
        obtain ⟨u,v⟩ := h; rw [pow_succ] at v; /-> h : 0 = 0;  u : ↑x ≤ 1000 * t + 262144;  v : 1000 * t + 262144 ≤ ↑x + 2 ^ l * 2 -/ apply sq_le_sq' <;> simp only [m] <;> linarith
      refine lkl _ _ _ _ (d:=1000*‖q-XP A‖) (by positivity) (by positivity) (by rw [mul_pow,nsq]; simp [d,q,m,XP,XX]; ring) ?_
      --> ⊢ |1000 * ‖p - XP ↑A‖ - 1000 * ‖q - XP ↑A‖| ≤ ↑(rad l)
      have u : 1000*‖p-q‖≤2^l*7/4 := le_of_sq_le_sq (by
        --> ⊢ (1000 * ‖p - q‖) ^ 2 ≤ (2 ^ l * 7 / 4) ^ 2
        have : ‖p-q‖^2=(p 0-m x)^2+(p 1-m y)^2+(p 2-m z)^2 := nsq _
        linarith [s a,s b,s c,sq_nonneg ((2:ℝ)^l)]) (by positivity)
      have v : (2:ℝ)^l*7≤4*rad l := by exact_mod_cast (by unfold rad; omega : 2^l*7≤4*rad l)
      have w := abs_norm_sub_norm_le (p-XP A) (q-XP A)
      --> w : |‖p - XP ↑A‖ - ‖q - XP ↑A‖| ≤ ‖p - XP ↑A - (q - XP ↑A)‖
      rw [sub_sub_sub_cancel_right,abs_le] at w
      --> w : -‖p - q‖ ≤ ‖p - XP ↑A‖ - ‖q - XP ↑A‖ ∧ ‖p - XP ↑A‖ - ‖q - XP ↑A‖ ≤ ‖p - q‖
      rw [abs_le]; /-> ⊢ -↑(rad l) ≤ 1000 * ‖p - XP ↑A‖ - 1000 * ‖q - XP ↑A‖ ∧ 1000 * ‖p - XP ↑A‖ - 1000 * ‖q - XP ↑A‖ ≤ ↑(rad l) -/ constructor <;> linarith [w.1,w.2]
    --> k : ¬0 < cell l (x + 2 ^ l) (y + 2 ^ l) (z + 2 ^ l)
    --> h : ∑ a ∈ Finset.range 2, ∑ b ∈ Finset.range 2, ∑ c ∈ Finset.range 2, tree l (x + a * 2 ^ l) (y + b * 2 ^ l) (z + c * 2 ^ l) = 0
    have s {x t} (h : In1 (l+1) x t) : ∃ a<2, In1 l (x+a*2^l) t := by
      obtain ⟨u,v⟩ := h; rw [pow_succ] at v
      --> h : ∑ a ∈ Finset.range 2, ∑ b ∈ Finset.range 2, ∑ c ∈ Finset.range 2, tree l (x✝ + a * 2 ^ l) (y + b * 2 ^ l) (z + c * 2 ^ l) = 0
      --> u : ↑x ≤ 1000 * t + 262144;  v : 1000 * t + 262144 ≤ ↑x + 2 ^ l * 2
      rcases le_total (1000*t+262144) (x+2^l) with k|k
      --> k : 1000 * t + 262144 ≤ ↑x + 2 ^ l
      · refine ⟨0,by simp,?_,?_⟩ <;> push_cast <;> linarith
      --> k : ↑x + 2 ^ l ≤ 1000 * t + 262144
      · refine ⟨1,by simp,?_,?_⟩ <;> push_cast <;> linarith
    obtain ⟨i,hi,a⟩ := s a; obtain ⟨j,hj,b⟩ := s b; obtain ⟨k,hk,c⟩ := s c
    --> i : ℕ;  hi : i < 2;  a : In1 l (x + i * 2 ^ l) (p.ofLp 0);  j : ℕ;  hj : j < 2
    --> b : In1 l (y + j * 2 ^ l) (p.ofLp 1);  k : ℕ;  hk : k < 2;  c : In1 l (z + k * 2 ^ l) (p.ofLp 2)
    simp only [Finset.sum_eq_zero_iff,Finset.mem_range] at h
    --> h : ∀ i < 2, ∀ i_1 < 2, ∀ i_2 < 2, tree l (x + i * 2 ^ l) (y + i_1 * 2 ^ l) (z + i_2 * 2 ^ l) = 0
    exact ih _ _ _ (h i hi j hj k hk) a b c
lemma ptw (F : Facts) (p : Space) : 0≤kap+∑ A : Fin 6, (UA A ‖p-XP A‖+VA A ‖p-XP A‖) := by
  refine le_trans ?_ (add_le_add le_rfl (Finset.sum_le_sum fun A _ => t0 F A (norm_nonneg _)))
  --> ⊢ 0 ≤ kap + ∑ i, T0 (↑i) (min ⌊1000 * ‖p - XP ↑i‖⌋₊ 200000)
  obtain ⟨-,-,-,-,t,f,-⟩ := F
  --> t : tree 19 0 0 0 = 0;  f : 0 ≤ kap + ∑ A ∈ Finset.range 6, T0 A 200000
  by_cases h : ∀ k, In1 19 0 (p k)
  --> h : ∀ (k : Fin 3), In1 19 0 (p.ofLp k)
  · exact trl p _ _ _ _ t (h _) (h _) (h _)
  --> h : ¬∀ (k : Fin 3), In1 19 0 (p.ofLp k)
  have e (A : Fin 6) : min ⌊1000*‖p-XP A‖⌋₊ 200000=200000 := by
    refine min_eq_right (Nat.le_floor ?_)
    --> ⊢ ↑200000 ≤ 1000 * ‖p - XP ↑A‖
    contrapose! h
    --> h : 1000 * ‖p - XP ↑A‖ < ↑200000  ⊢ ∀ (k : Fin 3), In1 19 0 (p.ofLp k)
    intro k
    --> k : Fin 3
    have a : |p k-XX A k|≤‖p-XP A‖ := PiLp.norm_apply_le (p-XP A) k
    have b : ∀ (A : Fin 6) (k : Fin 3), 250000≤XN A k ∧ XN A k≤270000 := by decide
    have b := b A k
    --> b : 250000 ≤ XN ↑A ↑k ∧ XN ↑A ↑k ≤ 270000
    rify at b; push_cast at h; rw [abs_le,XX] at a
    --> h : 1000 * ‖p - XP ↑A‖ < 200000
    --> a : -‖p - XP ↑A‖ ≤ p.ofLp k - (↑(XN ↑A ↑k) - 262144) / 1000 ∧ p.ofLp k - (↑(XN ↑A ↑k) - 262144) / 1000 ≤ ‖p - XP ↑A‖
    --> b : 250000 ≤ ↑(XN ↑A ↑k) ∧ ↑(XN ↑A ↑k) ≤ 270000
    constructor <;> push_cast <;> linarith [a.1,a.2,b.1,b.2]
  simpa only [e,Finset.sum_range] using f
lemma wle (F : Facts) {r : ℝ} (h : 0<r) : ww r≤1/r := by
  obtain ⟨p,a,b,-⟩ := F
  --> p : ∀ j < 5, 0 < wa j ∧ 0 ≤ wc j ∧ 0 ≤ ss j;  a : ∀ i < 8000000, (↑i + 1) / 4000 * ww (↑i / 4000) ≤ 1
  --> b : ∑ j ∈ Finset.range 5, wc j / wa j ≤ 2000
  rw [le_div_iff₀' h]
  --> ⊢ r * ww r ≤ 1
  by_cases k : r<2000
  --> k : r < 2000
  · have u := Nat.floor_le (show 0≤4000*r by positivity)
    --> u : ↑⌊4000 * r⌋₊ ≤ 4000 * r
    refine le_trans ?_ (a ⌊4000*r⌋₊ (by rify; /-> ⊢ ↑⌊4000 * r⌋₊ < 8000000 -/ linarith))
    --> ⊢ r * ww r ≤ (↑⌊4000 * r⌋₊ + 1) / 4000 * ww (↑⌊4000 * r⌋₊ / 4000)
    refine mul_le_mul (by linarith [Nat.lt_floor_add_one (4000*r)]) (Finset.sum_le_sum fun j m => ?_) (Finset.sum_nonneg fun j m => ?_) (by positivity) <;> obtain ⟨x,y,-⟩ := p j (Finset.mem_range.1 m)
    --> j : ℕ;  m : j ∈ Finset.range 5;  x : 0 < wa j;  y : 0 ≤ wc j
    --> ⊢ wc j * rexp (-wa j * r ^ 2) ≤ wc j * rexp (-wa j * (↑⌊4000 * r⌋₊ / 4000) ^ 2)
    · simp only [neg_mul]; gcongr; /-> ⊢ ↑⌊4000 * r⌋₊ / 4000 ≤ r -/ linarith
    --> j : ℕ;  m : j ∈ Finset.range 5;  x : 0 < wa j;  y : 0 ≤ wc j  ⊢ 0 ≤ wc j * rexp (-wa j * r ^ 2)
    · positivity
  --> k : ¬r < 2000
  have : r^2*ww r≤2000 := by
    refine le_trans ?_ b
    --> ⊢ r ^ 2 * ww r ≤ ∑ j ∈ Finset.range 5, wc j / wa j
    rw [ww,Finset.mul_sum]
    --> ⊢ ∑ i ∈ Finset.range 5, r ^ 2 * (wc i * rexp (-wa i * r ^ 2)) ≤ ∑ j ∈ Finset.range 5, wc j / wa j
    refine Finset.sum_le_sum fun j m => ?_
    --> j : ℕ;  m : j ∈ Finset.range 5  ⊢ r ^ 2 * (wc j * rexp (-wa j * r ^ 2)) ≤ wc j / wa j
    obtain ⟨x,y,-⟩ := p j (Finset.mem_range.1 m)
    --> x : 0 < wa j;  y : 0 ≤ wc j
    rw [neg_mul,exp_neg,← mul_assoc,← div_eq_mul_inv,div_le_div_iff₀ (exp_pos _) x]
    --> ⊢ r ^ 2 * wc j * wa j ≤ wc j * rexp (wa j * r ^ 2)
    nlinarith [mul_le_mul_of_nonneg_left (add_one_le_exp (wa j*r^2)) y]
  nlinarith
lemma onsg (F : Facts) (x : Cf) (inj : Function.Injective x) : ∑ i, (kap+∑ A : Fin 6, UA A ‖x i-XP A‖)-EE≤(1/2)*∑ i, ∑ j, 1/‖x i-x j‖ := by
  have k (j : Fin 5) : ∑ i, ∑ A : Fin 6, ∑ b : Fin 5, wc j*(Ker (wa j) (ss b) ‖x i-XP A‖*qq A b)≤wc j*(10+SE j/2)+1/2*∑ i, ∑ l, wc j*(rexp (-wa j*‖x i-x l‖^2)-if i=l then 1 else 0) := by
    obtain ⟨a,c,-⟩ := F.1 j j.2
    --> a : 0 < wa ↑j;  c : 0 ≤ wc ↑j
    have h := kerpd (ι:=Fin 20 ⊕ Fin 6 × Fin 5) a (Sum.elim (fun _ => 0) fun b => ss b.2) (Sum.elim (fun _ => -1) fun b => qq b.1 b.2) (by rintro (i|b); exacts [le_rfl,(F.1 _ b.2.2).2.2]) (Sum.elim x fun b => XP b.1)
    --> h : 0 ≤ ∑ i, ∑ j_1, Sum.elim (fun x => -1) (fun b => qq ↑b.1 ↑b.2) i * Sum.elim (fun x => -1) (fun b => qq ↑b.1 ↑b.2) j_1 * Ker (wa ↑j) (Sum.elim (fun x => 0) (fun b => ss ↑b.2) i + Sum.elim (fun x => 0) (fun b => ss ↑b.2) j_1) ‖Sum.elim x (fun b => XP ↑b.1) i - Sum.elim x (fun b => XP ↑b.1) j_1‖
    simp only [Fintype.sum_sum_type,Sum.elim_inl,Sum.elim_inr,Finset.sum_add_distrib] at h
    --> h : 0 ≤ ∑ a₁, ∑ a₁_1, -1 * -1 * Ker (wa ↑j) (0 + 0) ‖x a₁ - x a₁_1‖ + ∑ a₂, ∑ a₁, qq ↑a₂.1 ↑a₂.2 * -1 * Ker (wa ↑j) (ss ↑a₂.2 + 0) ‖XP ↑a₂.1 - x a₁‖ + (∑ a₁, ∑ a₂, -1 * qq ↑a₂.1 ↑a₂.2 * Ker (wa ↑j) (0 + ss ↑a₂.2) ‖x a₁ - XP ↑a₂.1‖ + ∑ a₂, ∑ a₂_1, qq ↑a₂.1 ↑a₂.2 * qq ↑a₂_1.1 ↑a₂_1.2 * Ker (wa ↑j) (ss ↑a₂.2 + ss ↑a₂_1.2) ‖XP ↑a₂.1 - XP ↑a₂_1.1‖)
    rw [Finset.sum_comm (s:=(Finset.univ : Finset (Fin 6 × Fin 5))) (t:=(Finset.univ : Finset (Fin 20)))] at h
    --> h : 0 ≤ … + ∑ y, ∑ x_1, qq ↑x_1.1 ↑x_1.2 * -1 * Ker (wa ↑j) (ss ↑x_1.2 + 0) ‖XP ↑x_1.1 - x y‖ + …
    have z (r) : Ker (wa j) 0 r=rexp (-wa j*r^2) := by simp [Ker]
    have s : SE j=∑ A : Fin 6, ∑ a : Fin 5, ∑ B : Fin 6, ∑ b : Fin 5, qq A a*qq B b*Ker (wa j) (ss a+ss b) ‖XP A-XP B‖ := by
      simp only [SE,Finset.sum_range]; sc A; sc a; sc B; sc b
      --> A : Fin 6;  x✝³ : A ∈ Finset.univ;  a : Fin 5;  x✝² : a ∈ Finset.univ;  B : Fin 6
      --> x✝¹ : B ∈ Finset.univ;  b : Fin 5;  x✝ : b ∈ Finset.univ
      --> ⊢ qq ↑A ↑a * qq ↑B ↑b * ker (wa ↑j) (ss ↑a + ss ↑b) (if ↑A = ↑B then 0 else √(∑ i, (XX ↑A ↑i - XX ↑B ↑i) ^ 2)) = …
      split_ifs with e
      --> e : ↑A = ↑B  ⊢ qq ↑A ↑a * qq ↑B ↑b * ker (wa ↑j) (ss ↑a + ss ↑b) 0 = …
      · rw [e,sub_self,norm_zero]; /-> ⊢ qq ↑B ↑a * qq ↑B ↑b * ker (wa ↑j) (ss ↑a + ss ↑b) 0 = qq ↑B ↑a * qq ↑B ↑b * Ker (wa ↑j) (ss ↑a + ss ↑b) 0 -/ rfl
      --> e : ¬↑A = ↑B
      --> ⊢ qq ↑A ↑a * qq ↑B ↑b * ker (wa ↑j) (ss ↑a + ss ↑b) √(∑ i, (XX ↑A ↑i - XX ↑B ↑i) ^ 2) = …
      · rw [nrt]; /-> ⊢ … = qq ↑A ↑a * qq ↑B ↑b * Ker (wa ↑j) (ss ↑a + ss ↑b) √(∑ k, ((XP ↑A).ofLp k - (XP ↑B).ofLp k) ^ 2) -/ rfl
    simp only [Fintype.sum_prod_type,add_zero,zero_add,neg_mul,mul_neg,neg_neg,one_mul,mul_one,Finset.sum_neg_distrib,z,norm_sub_rev (XP _) (x _),← s] at h
    --> h : 0 ≤ ∑ x_1, ∑ x_2, rexp (-(wa ↑j * ‖x x_1 - x x_2‖ ^ 2)) + -∑ x_1, ∑ x_2, ∑ x_3, qq ↑x_2 ↑x_3 * Ker (wa ↑j) (ss ↑x_3) ‖x x_1 - XP ↑x_2‖ + (-∑ x_1, ∑ x_2, ∑ x_3, qq ↑x_2 ↑x_3 * Ker (wa ↑j) (ss ↑x_3) ‖x x_1 - XP ↑x_2‖ + SE ↑j)
    simp only [← Finset.mul_sum,mul_comm (Ker _ _ _),Finset.sum_sub_distrib,neg_mul]
    --> ⊢ wc ↑j * ∑ i, ∑ i_1, ∑ i_2, qq ↑i_1 ↑i_2 * Ker (wa ↑j) (ss ↑i_2) ‖x i - XP ↑i_1‖ ≤ wc ↑j * (10 + SE ↑j / 2) + 1 / 2 * (wc ↑j * (∑ x_1, ∑ x_2, rexp (-(wa ↑j * ‖x x_1 - x x_2‖ ^ 2)) - ∑ x, ∑ x_1, if x = x_1 then 1 else 0))
    rw [show ∑ i : Fin 20, ∑ l, (if i=l then (1:ℝ) else 0)=20 by simp]
    --> ⊢ … ≤ wc ↑j * (10 + SE ↑j / 2) + 1 / 2 * (wc ↑j * (… - 20))
    linarith [mul_nonneg c h]
  have h := Finset.sum_le_sum fun j (_ : j∈Finset.univ) => k j
  --> h : ∑ i, ∑ i_1, ∑ A, ∑ b, wc ↑i * (Ker (wa ↑i) (ss ↑b) ‖x i_1 - XP ↑A‖ * qq ↑A ↑b) ≤ ∑ i, (wc ↑i * (10 + SE ↑i / 2) + 1 / 2 * ∑ i_1, ∑ l, wc ↑i * (rexp (-wa ↑i * ‖x i_1 - x l‖ ^ 2) - if i_1 = l then 1 else 0))
  rw [← Finset.sum_comm_cycle,Finset.sum_add_distrib,← Finset.mul_sum] at h
  --> h : ∑ x_1, ∑ y, ∑ z, ∑ b, wc ↑z * (Ker (wa ↑z) (ss ↑b) ‖x x_1 - XP ↑y‖ * qq ↑y ↑b) ≤ ∑ x, wc ↑x * (10 + SE ↑x / 2) + 1 / 2 * ∑ i, …
  have w : ∑ i, ∑ l, ∑ j : Fin 5, wc j*(rexp (-wa j*‖x i-x l‖^2)-if i=l then 1 else 0)≤∑ i, ∑ j, 1/‖x i-x j‖ := Finset.sum_le_sum fun i _ => Finset.sum_le_sum fun l _ => by
    --> i : Fin 20;  x✝¹ : i ∈ Finset.univ;  l : Fin 20;  x✝ : l ∈ Finset.univ
    --> ⊢ ∑ j, wc ↑j * (rexp (-wa ↑j * ‖x i - x l‖ ^ 2) - if i = l then 1 else 0) ≤ 1 / ‖x i - x l‖
    by_cases e : i=l
    --> e : i = l
    · simp [e]
    --> e : ¬i = l
    simpa [e,ww,Finset.sum_range] using wle F (norm_pos_iff.2 (sub_ne_zero.2 (inj.ne e)))
  rw [Finset.sum_comm_cycle] at w
  --> w : ∑ z, ∑ x_1, ∑ y, wc ↑z * (rexp (-wa ↑z * ‖x x_1 - x y‖ ^ 2) - if x_1 = y then 1 else 0) ≤ ∑ i, ∑ j, 1 / ‖x i - x j‖
  simp only [UA,EE,Finset.sum_range,Finset.sum_add_distrib]
  --> ⊢ ∑ x, kap + ∑ x_1, ∑ A, ∑ j, ∑ b, wc ↑j * (Ker (wa ↑j) (ss ↑b) ‖x x_1 - XP ↑A‖ * qq ↑A ↑b) - (∑ i, wc ↑i * (10 + SE ↑i / 2) + 20 * kap) ≤ 1 / 2 * ∑ i, ∑ j, 1 / ‖x i - x j‖
  rw [show ∑ i : Fin 20, kap=20*kap by simp]; /-> ⊢ 20 * kap + … - … ≤ 1 / 2 * ∑ i, ∑ j, 1 / ‖x i - x j‖ -/ linarith
lemma low (F : Facts) (ψ) (h : MyM.IsState ψ) : NR-EE-∑ A ∈ Finset.range 6, DD A≤MyM.energy ψ := by
  choose l R D z q C using ats
  --> l : Fin 6 → List ℝ;  R : ∀ (A : Fin 6), 0 < RR ↑A;  D : ∀ (A : Fin 6), 0 ≤ DD ↑A
  --> z : ∀ (A : Fin 6), pe (l A) (RR ↑A) = 0
  --> q : ∀ (A : Fin 6) (r : ℝ), r ≠ 0 → ho (↑A) 13 r = (pd (l A) r - pe (l A) r ^ 2 + 2 * pe (l A) r / r + DD ↑A) / 2 - ZZ ↑A / r
  --> C : ∀ (A : Fin 6), Cert (RR ↑A) (DD ↑A) (pe (l A))
  choose e m s b n H using fun A : Fin 6 => ballI (R A) (D A) (C A) (ped _) (pdc _) (z A) (XP A)
  --> e : Fin 6 → Space → ℝ;  m : ∀ (A : Fin 6), Measurable (e A)
  --> s : ∀ (A : Fin 6), HasCompactSupport (e A);  b : ∀ (A : Fin 6), ∃ M, ∀ (x : Space), ‖e A x‖ ≤ M
  --> n : ∀ (A : Fin 6), ∫ (x : Space), e A x ^ 2 = 1
  --> H : ∀ (A : Fin 6) (u : Space → ℝ), ContDiff ℝ 1 u → HasCompactSupport u → ∃ v, Has ((Metric.closedBall (XP ↑A) (RR ↑A)).indicator fun x => gr u x - (pd (l A) ‖x - XP ↑A‖ - pe (l A) ‖x - XP ↑A‖ ^ 2 + 2 * pe (l A) ‖x - XP ↑A‖ / ‖x - XP ↑A‖ + DD ↑A) * u x ^ 2) v ∧ 0 ≤ v + DD ↑A * (∫ (x : Space), e A x * u x) ^ 2
  rw [Finset.sum_range]
  --> ⊢ NR - EE - ∑ i, DD ↑i ≤ MyM.energy ψ
  have cU : Continuous fun x => kap+∑ A : Fin 6, UA A ‖x-XP A‖ := by unfold UA Ker; /-> ⊢ Continuous fun x => kap + ∑ A, ∑ j, ∑ b, wc ↑j * (rexp (-(wa ↑j / (1 + wa ↑j * ss ↑b)) * ‖x - XP ↑A‖ ^ 2) / √(1 + wa ↑j * ss ↑b) ^ 3 * qq ↑A ↑b) -/ fun_prop
  refine lower cU e (fun A => ⟨m A,s A,b A⟩) n D (onsg F) (fun u du su => ?_) ψ h
  --> u : Space → ℝ;  du : ContDiff ℝ 1 u;  su : HasCompactSupport u
  --> ⊢ ∑ A, -DD ↑A / 2 * (∫ (x : Space), e A x * u x) ^ 2 ≤ ∫ (x : Space), gr u x / 2 + (kap + ∑ A, UA ↑A ‖x - XP ↑A‖) * u x ^ 2 - ∑ A, ZZ ↑A * (u x ^ 2 / ‖x - XP ↑A‖)
  choose v hv hp using fun A => H A u du su
  --> v : Fin 6 → ℝ
  --> hv : ∀ (A : Fin 6), Has ((Metric.closedBall (XP ↑A) (RR ↑A)).indicator fun x => gr u x - (pd (l A) ‖x - XP ↑A‖ - pe (l A) ‖x - XP ↑A‖ ^ 2 + 2 * pe (l A) ‖x - XP ↑A‖ / ‖x - XP ↑A‖ + DD ↑A) * u x ^ 2) (v A)
  --> hp : ∀ (A : Fin 6), 0 ≤ v A + DD ↑A * (∫ (x : Space), e A x * u x) ^ 2
  have c := du.continuous; have cL := du.continuous_fderiv one_ne_zero
  --> c : Continuous u;  cL : Continuous (fderiv ℝ u)
  have s2 : HasCompactSupport fun x => u x^2 := su.comp_left (g:=fun t : ℝ => t^2) (by simp)
  have S := Has.sum .univ fun A => (hv A).mul (1/2)
  --> S : Has (fun x => ∑ i, 1 / 2 * (Metric.closedBall (XP ↑i) (RR ↑i)).indicator (fun x => gr u x - (pd (l i) ‖x - XP ↑i‖ - pe (l i) ‖x - XP ↑i‖ ^ 2 + 2 * pe (l i) ‖x - XP ↑i‖ / ‖x - XP ↑i‖ + DD ↑i) * u x ^ 2) x) (∑ i, 1 / 2 * v i)
  refine le_trans ?_ (integral_mono_ae S.1 ?_ ?_)
  --> ⊢ … ≤ ∫ (x : Space), ∑ i, 1 / 2 * (Metric.closedBall (XP ↑i) (RR ↑i)).indicator (fun x => gr u x - (pd (l i) ‖x - XP ↑i‖ - pe (l i) ‖x - XP ↑i‖ ^ 2 + 2 * pe (l i) ‖x - XP ↑i‖ / ‖x - XP ↑i‖ + DD ↑i) * u x ^ 2) x
  · rw [S.2]; /-> ⊢ ∑ A, -DD ↑A / 2 * (∫ (x : Space), e A x * u x) ^ 2 ≤ ∑ i, 1 / 2 * v i -/ exact Finset.sum_le_sum fun A _ => by linarith [hp A]
  --> ⊢ Integrable (fun x => …) volume
  · exact (((integrable_finset_sum _ fun k _ => Continuous.integrable_of_hasCompactSupport (by fun_prop) ((su.fderiv_apply ℝ (ev k)).comp_left (g:=fun t : ℝ => t^2) (by simp))).div_const 2).add ((cU.mul (c.pow 2)).integrable_of_hasCompactSupport s2.mul_left)).sub (integrable_finset_sum _ fun A _ => (int0 (c.pow 2) s2 _).const_mul _)
  --> ⊢ (fun x => ∑ i, 1 / 2 * (Metric.closedBall (XP ↑i) (RR ↑i)).indicator (fun x => gr u x - (pd (l i) ‖x - XP ↑i‖ - pe (l i) ‖x - XP ↑i‖ ^ 2 + 2 * pe (l i) ‖x - XP ↑i‖ / ‖x - XP ↑i‖ + DD ↑i) * u x ^ 2) x) ≤ᵐ[volume] fun x => …
  filter_upwards [ae_all_iff.2 fun A : Fin 6 => Measure.ae_ne volume (XP A)] with x hx
  --> x : Space;  hx : ∀ (i : Fin 6), x ≠ XP ↑i
  --> ⊢ ∑ i, 1 / 2 * (Metric.closedBall (XP ↑i) (RR ↑i)).indicator (fun x => gr u x - (pd (l i) ‖x - XP ↑i‖ - pe (l i) ‖x - XP ↑i‖ ^ 2 + 2 * pe (l i) ‖x - XP ↑i‖ / ‖x - XP ↑i‖ + DD ↑i) * u x ^ 2) x ≤ gr u x / 2 + (kap + ∑ A, UA ↑A ‖x - XP ↑A‖) * u x ^ 2 - ∑ A, ZZ ↑A * (u x ^ 2 / ‖x - XP ↑A‖)
  have cnt : ∑ A : Fin 6, (if ‖x-XP A‖≤RR A then (1:ℝ) else 0)≤1 := by
    rw [Finset.sum_boole,Nat.cast_le_one,Finset.card_le_one]
    --> ⊢ ∀ a ∈ {x_1 | ‖x - XP ↑x_1‖ ≤ RR ↑x_1}, ∀ b ∈ {x_1 | ‖x - XP ↑x_1‖ ≤ RR ↑x_1}, a = b
    simp only [Finset.mem_filter,Finset.mem_univ,true_and]
    --> ⊢ ∀ (a : Fin 6), ‖x - XP ↑a‖ ≤ RR ↑a → ∀ (b : Fin 6), ‖x - XP ↑b‖ ≤ RR ↑b → a = b
    have k (A B : Fin 6) : A≠B → (RR A+RR B)^2<‖XP A-XP B‖^2 := by
      rw [nsq]; /-> ⊢ A ≠ B → (RR ↑A + RR ↑B) ^ 2 < (XP ↑A - XP ↑B).ofLp 0 ^ 2 + (XP ↑A - XP ↑B).ofLp 1 ^ 2 + (XP ↑A - XP ↑B).ofLp 2 ^ 2 -/ fin_cases A <;> fin_cases B <;> simp [RR,XP,XX,XN] <;> norm_num
    intro A a B b
    --> A : Fin 6;  a : ‖x - XP ↑A‖ ≤ RR ↑A;  B : Fin 6;  b : ‖x - XP ↑B‖ ≤ RR ↑B  ⊢ A = B
    by_contra n
    --> n : ¬A = B  ⊢ False
    refine (k A B n).not_ge (pow_le_pow_left₀ (norm_nonneg _) ?_ 2)
    --> ⊢ ‖XP ↑A - XP ↑B‖ ≤ RR ↑A + RR ↑B
    linarith [norm_sub_le_norm_sub_add_norm_sub (XP A) x (XP B),norm_sub_rev x (XP A)]
  refine le_trans (le_of_eq (b:=∑ A : Fin 6, ((if ‖x-XP A‖≤RR A then (1:ℝ) else 0)*(gr u x/2)-VA A ‖x-XP A‖*u x^2-ZZ A*(u x^2/‖x-XP A‖))) ?_) ?_
  --> ⊢ … = ∑ A, ((if ‖x - XP ↑A‖ ≤ RR ↑A then 1 else 0) * (gr u x / 2) - VA ↑A ‖x - XP ↑A‖ * u x ^ 2 - ZZ ↑A * (u x ^ 2 / ‖x - XP ↑A‖))
  · sc A
    --> A : Fin 6;  x✝ : A ∈ Finset.univ
    --> ⊢ 1 / 2 * (Metric.closedBall (XP ↑A) (RR ↑A)).indicator (fun x => gr u x - (pd (l A) ‖x - XP ↑A‖ - pe (l A) ‖x - XP ↑A‖ ^ 2 + 2 * pe (l A) ‖x - XP ↑A‖ / ‖x - XP ↑A‖ + DD ↑A) * u x ^ 2) x = … - ZZ ↑A * (u x ^ 2 / ‖x - XP ↑A‖)
    simp only [indicator,mem_closedBall_iff_norm,VA,q A _ (norm_ne_zero_iff.2 (sub_ne_zero.2 (hx A)))]
    --> ⊢ (1 / 2 * if ‖x - XP ↑A‖ ≤ RR ↑A then … else 0) = … - (if ‖x - XP ↑A‖ ≤ RR ↑A then (pd (l A) ‖x - XP ↑A‖ - pe (l A) ‖x - XP ↑A‖ ^ 2 + 2 * pe (l A) ‖x - XP ↑A‖ / ‖x - XP ↑A‖ + DD ↑A) / 2 - ZZ ↑A / ‖x - XP ↑A‖ else -ZZ ↑A / ‖x - XP ↑A‖) * u x ^ 2 - ZZ ↑A * (u x ^ 2 / ‖x - XP ↑A‖)
    split_ifs <;> ring
  --> ⊢ ∑ A, ((if ‖x - XP ↑A‖ ≤ RR ↑A then 1 else 0) * (gr u x / 2) - VA ↑A ‖x - XP ↑A‖ * u x ^ 2 - ZZ ↑A * (u x ^ 2 / ‖x - XP ↑A‖)) ≤ …
  have p := mul_nonneg (ptw F x) (sq_nonneg (u x))
  --> p : 0 ≤ (kap + ∑ A, (UA ↑A ‖x - XP ↑A‖ + VA ↑A ‖x - XP ↑A‖)) * u x ^ 2
  simp only [Finset.sum_sub_distrib,Finset.sum_add_distrib,← Finset.sum_mul] at p ⊢
  --> p : 0 ≤ (kap + (∑ x_1, UA ↑x_1 ‖x - XP ↑x_1‖ + ∑ x_1, VA ↑x_1 ‖x - XP ↑x_1‖)) * u x ^ 2
  --> ⊢ (∑ i, if ‖x - XP ↑i‖ ≤ RR ↑i then 1 else 0) * (gr u x / 2) - (∑ i, VA ↑i ‖x - XP ↑i‖) * u x ^ 2 - ∑ x_1, ZZ ↑x_1 * (u x ^ 2 / ‖x - XP ↑x_1‖) ≤ … - ∑ x_1, ZZ ↑x_1 * (u x ^ 2 / ‖x - XP ↑x_1‖)
  linarith [mul_le_mul_of_nonneg_right cnt (show 0≤gr u x/2 by unfold gr; /-> ⊢ 0 ≤ (∑ k, (fderiv ℝ u x) (ev k) ^ 2) / 2 -/ positivity)]
theorem main : Facts → Claim (-123.1534) ∧ ¬Claim (-91.4261) := by
  intro F
  --> F : Facts
  obtain ⟨u,a,b⟩ := upp F
  --> u : (Fin 20 → Space) → ℝ;  a : MyM.IsState u;  b : MyM.energy u < -91.4261
  have l := fun ψ h => le_trans F.2.2.2.1 (low F ψ h)
  --> l : ∀ (ψ : (Fin 20 → Space) → ℝ), MyM.IsState ψ → -123.1534 ≤ MyM.energy ψ
  simp only [Claim,quantity,mym,Particles.groundEnergy,not_le]
  --> ⊢ -123.1534 ≤ sInf ((fun a => MyM.energy a) '' {ψ | MyM.IsState ψ}) ∧ sInf ((fun a => MyM.energy a) '' {ψ | MyM.IsState ψ}) < -91.4261
  exact ⟨le_csInf ⟨_,u,a,rfl⟩ (forall_mem_image.2 l),(csInf_le ⟨_,forall_mem_image.2 l⟩ (mem_image_of_mem _ a)).trans_lt b⟩
```
